# Energy of the molecule BeLiH (SMILES [Li][BeH]) with one Li–Be bond stretched to about 1.3 times its length: bounds proved in Lean

## Problem

I want rigorous lower and upper bounds on the ground-state energy of the molecule BeLiH (SMILES [Li][BeH]) with one Li–Be bond stretched to about 1.3 times its length, in hartree. It has 8 electrons, whose total spin is free. The Hamiltonian is the nonrelativistic Coulomb one, with fixed point nuclei, and the energy includes their repulsion. The Lean file below gives their positions in bohr.

## Result

The exact value is between -44.2017 and -22.59758. The bounds differ by 49% of the size of the lower one.

## The claim in Lean 4

```lean
import Mathlib

open MeasureTheory

abbrev Space := EuclideanSpace ℝ (Fin 3)

/-- `N` quantum particles: their masses, their potential energy, and a condition on their wave function. -/
structure Particles (N : ℕ) where
  mass : Fin N → ℝ
  potential : (Fin N → Space) → ℝ
  Allowed : ((Fin N → Space) → ℝ) → Prop

def Particles.IsState {N : ℕ} (S : Particles N) (ψ : (Fin N → Space) → ℝ) : Prop :=
  ContDiff ℝ (⊤ : ℕ∞) ψ ∧ HasCompactSupport ψ ∧ S.Allowed ψ ∧ ∫ x, ψ x ^ 2 = 1

noncomputable def kinetic {N : ℕ} (mass : Fin N → ℝ) (ψ : (Fin N → Space) → ℝ)
    (x : Fin N → Space) : ℝ :=
  ∑ i, ∑ k, fderiv ℝ ψ x (Pi.single i (EuclideanSpace.single k 1)) ^ 2 / (2 * mass i)

noncomputable def Particles.energy {N : ℕ} (S : Particles N) (ψ : (Fin N → Space) → ℝ) : ℝ :=
  ∫ x, (kinetic S.mass ψ x + S.potential x * ψ x ^ 2)

noncomputable def Particles.groundEnergy {N : ℕ} (S : Particles N) : ℝ :=
  sInf (S.energy '' {ψ | S.IsState ψ})

/-- The Pauli principle for electrons, of which the first `up` have spin up and the rest spin down. -/
def Pauli {N : ℕ} (up : ℕ) (ψ : (Fin N → Space) → ℝ) : Prop :=
  ∀ i j : Fin N, i ≠ j → (i.val < up ↔ j.val < up) → ∀ x, ψ (x ∘ Equiv.swap i j) = -ψ x

/-- The Coulomb energy of electrons at `x`, among nuclei given as (charge, position). -/
noncomputable def coulomb {N : ℕ} (nuclei : List (ℝ × Space)) (x : Fin N → Space) : ℝ :=
  ∑ i, ((∑ j ∈ Finset.Iio i, 1 / ‖x i - x j‖) - (nuclei.map fun n => n.1 / ‖x i - n.2‖).sum)

/-- The Coulomb repulsion of the nuclei, with each pair counted once. -/
noncomputable def nuclearRepulsion : List (ℝ × Space) → ℝ
  | [] => 0
  | n :: rest => (rest.map fun m => n.1 * m.1 / ‖n.2 - m.2‖).sum + nuclearRepulsion rest

/-- `N` electrons, `up` of them with spin up, among fixed nuclei. -/
noncomputable def molecule (N up : ℕ) (nuclei : List (ℝ × Space)) : Particles N where
  mass _ := 1
  potential x := coulomb nuclei x + nuclearRepulsion nuclei
  Allowed := Pauli up

/-- The same particles, with a further condition on their wave function. -/
def Particles.restrict {N : ℕ} (S : Particles N) (P : ((Fin N → Space) → ℝ) → Prop) : Particles N :=
  { S with Allowed := fun ψ => S.Allowed ψ ∧ P ψ }

/-- The same particles, with `V` added to their potential energy. -/
def Particles.perturb {N : ℕ} (S : Particles N) (V : (Fin N → Space) → ℝ) : Particles N :=
  { S with potential := fun x => S.potential x + V x }

/-- The energy levels, by the min-max principle. They are counted from 0, with multiplicity. -/
noncomputable def Particles.level {N : ℕ} (S : Particles N) (k : ℕ) : ℝ :=
  sInf {E | ∃ ψ : Fin (k + 1) → (Fin N → Space) → ℝ, ∀ c : Fin (k + 1) → ℝ, ∑ a, c a ^ 2 = 1 →
    S.IsState (∑ a, c a • ψ a) ∧ S.energy (∑ a, c a • ψ a) ≤ E}

noncomputable def mean {N : ℕ} (f ψ : (Fin N → Space) → ℝ) : ℝ :=
  ∫ x, f x * ψ x ^ 2

/-- The value of `A` in the ground state, or its least value if there are several: the lower limit of
`A ψ` as the energy of `ψ` tends to the lowest. -/
noncomputable def Particles.groundValue {N : ℕ} (S : Particles N) (A : ((Fin N → Space) → ℝ) → ℝ) : ℝ :=
  sSup {a | ∃ ε > 0, ∀ ψ, S.IsState ψ → S.energy ψ ≤ S.groundEnergy + ε → a ≤ A ψ}

noncomputable def nuclei : List (ℝ × Space) :=
  [(3, !₂[0, 0, 4.021]), (4, !₂[0, 0, -1.899]), (1, !₂[0, 0, -4.465])]

noncomputable def quantity : ℝ :=
  (molecule 8 4 nuclei).groundEnergy

def Claim (bound : ℝ) : Prop :=
  bound ≤ quantity
```

## Numerical facts

These assertions were checked in ball arithmetic. The proof assumes them, as the proposition `Facts` about exact real numbers, with their definitions in the namespace `Numerics`. A body of `...` stands for an array in the certificate.

```python
def al(a:Nat)->Real: ...
def z(a:Nat)->Real: ...
def co(a:Nat,b:Nat)->Real: ...
def c(a:Nat)->Real: ...
def o(t:Nat,i:Nat)->Nat: ...
def sw(i:Nat,j:Nat,t:Nat)->Nat: ...
def w(a:Nat)->Real:
    return exp(al(a))
def cen(a:Nat,b:Nat)->Real:
    return (w(a)*z(a)+w(b)*z(b))/(w(a)+w(b))
def pre(a:Nat,b:Nat)->Real:
    return exp(-(w(a)*w(b)/(w(a)+w(b)))*(z(a)-z(b))**2)
def bo(p:Real,d:Real)->Real:
    return 2*pi/p*boys(0,p*d)
def s0(a:Nat,b:Nat)->Real:
    return pre(a,b)*sqrt(pi/(w(a)+w(b)))**3
def t0(a:Nat,b:Nat,k:Nat)->Real:
    return 4*w(a)*w(b)*s0(a,b)*(1/(2*(w(a)+w(b)))+((cen(a,b)-z(a))*(cen(a,b)-z(b)) if k==2 else 0))
def v0(a:Nat,b:Nat,y:Real)->Real:
    return pre(a,b)*bo(w(a)+w(b),(cen(a,b)-y)**2)
@table(32,32,32,32)
def e0(a:Nat,b:Nat,d:Nat,e:Nat)->Real:
    p=w(a)+w(b)
    q=w(d)+w(e)
    return pre(a,b)*pre(d,e)*(sqrt(pi/(p+q))**3*bo(p*q/(p+q),(cen(a,b)-cen(d,e))**2))
@table(4,4)
def S(i:Nat,j:Nat)->Real:
    return sum(co(i,a)*co(j,b)*s0(a,b) for a in range(32) for b in range(32))
@table(4,4,3)
def T(i:Nat,j:Nat,k:Nat)->Real:
    return sum(co(i,a)*co(j,b)*t0(a,b,k) for a in range(32) for b in range(32))
@table(4,4)
def V(i:Nat,j:Nat)->Real:
    return sum(co(i,a)*co(j,b)*(3*v0(a,b,4.021)+4*v0(a,b,-1.899)+v0(a,b,-4.465)) for a in range(32) for b in range(32))
@table(4,4,4,4)
def R(i:Nat,j:Nat,k:Nat,l:Nat)->Real:
    return sum(co(i,a)*co(j,b)*sum(co(k,d)*co(l,e)*e0(a,b,d,e) for d in range(32) for e in range(32)) for a in range(32) for b in range(32))
def P1(t:Nat,u:Nat,i:Nat)->Real:
    return prod(1 if k==i else S(o(t,k),o(u,k)) for k in range(8))
def P2(t:Nat,u:Nat,i:Nat,j:Nat)->Real:
    return prod(1 if k==i or k==j else S(o(t,k),o(u,k)) for k in range(8))
def TT(i:Nat,k:Nat)->Real:
    return sum(c(t)*c(u)*(T(o(t,i),o(u,i),k)*P1(t,u,i)) for t in range(576) for u in range(576))
def VV(i:Nat)->Real:
    return sum(c(t)*c(u)*(V(o(t,i),o(u,i))*P1(t,u,i)) for t in range(576) for u in range(576))
def RR(i:Nat,j:Nat)->Real:
    return sum(c(t)*c(u)*(R(o(t,i),o(u,i),o(t,j),o(u,j))*P2(t,u,i,j)) for t in range(576) for u in range(576))
NN=sum(c(t)*c(u)*(prod(S(o(t,k),o(u,k)) for k in range(8))) for t in range(576) for u in range(576))
EE=sum(TT(i,k)/2 for i in range(8) for k in range(3))+(sum(sum(RR(i,j) if j<i else 0 for j in range(8))-VV(i) for i in range(8))+(12/5.92+3/8.486+4/2.566)*NN)
assert all(i==j or i//4!=j//4 or sw(i,j,t)<576 and sw(i,j,sw(i,j,t))==t and c(sw(i,j,t))==-c(t) and all(o(sw(i,j,t),k)==o(t,j if k==i else i if k==j else k) for k in range(8)) for i in range(8) for j in range(8) for t in range(576))
assert 0<NN
assert EE<-22.59758*NN
```

The certificate's arrays, by value or by size: al: 32; z: 32; co: 4 × 32; o: 576 × 8; c: 576; sw: 8 × 8 × 576.

## Proof

Comments that start with `-->` or `/->` are Lean's own output: what is new in the first goal and its hypotheses before the next tactic, apart from very long entries. In them, … is a subterm that hasn't changed since that goal or hypothesis was last shown.

```lean
noncomputable section
open Real Finset Numerics
abbrev X := Fin 8 → Space
abbrev MM := molecule 8 4 nuclei
lemma hdc {f g:ℝ→ℝ} {a b x:ℝ} (h:HasDerivAt f a x) (e:∀x,f x=g x) (k:a=b):HasDerivAt g b x := by
  rwa [←funext e,←k]
section
variable {α β:Type} [MeasureSpace α] [MeasureSpace β] {f g:α→ℝ} {a b:ℝ}
structure I (f:α→ℝ) (a:ℝ):Prop where
  i:Integrable f
  e:∫ x,f x=a
lemma I.c (h:I f a) (e:∀x,f x=g x) (k:a=b):I g b := by rwa [←funext e,←k]
lemma I.m (h:I f a) (c:ℝ):I (fun x=>c*f x) (c*a) := ⟨h.i.const_mul c,by rw [integral_const_mul,h.e]⟩
lemma I.add (h:I f a) (k:I g b):I (fun x=>f x+g x) (a+b) := ⟨h.i.add k.i,by rw [integral_add h.i k.i,h.e,k.e]⟩
lemma I.sub (h:I f a) (k:I g b):I (fun x=>f x-g x) (a-b) := ⟨h.i.sub k.i,by rw [integral_sub h.i k.i,h.e,k.e]⟩
lemma Is {ι:Type} (s:Finset ι) {f:ι→α→ℝ} {a:ι→ℝ} (h:∀i∈s,I (f i) (a i)):I (fun x=>∑i∈s,f i x) (∑i∈s,a i) :=
  ⟨integrable_finset_sum _ fun i k=>(h i k).i,by rw [integral_finset_sum _ fun i k=>(h i k).i];/-> ⊢ ∑ i ∈ s, ∫ (a : α), f i a = ∑ i ∈ s, a i -/ exact sum_congr rfl fun i k=>(h i k).e⟩
lemma Ib (n:ℕ) (c d:ℕ→ℝ) {f g:ℕ→α→ℝ} {W:α→ℝ} {v:ℕ→ℕ→ℝ} (h:∀a b,I (fun x=>W x*(f a x*g b x)) (v a b)):
 I (fun x=>W x*((∑a∈range n,c a*f a x)*∑b∈range n,d b*g b x)) (∑a∈range n,∑b∈range n,c a*d b*v a b) :=
  (Is (range n) fun a _=>Is (range n) fun b _=>(h a b).m (c a*d b)).c (fun x=>by
    --> ⊢ ∑ i ∈ range n, ∑ i_1 ∈ range n, c i * d i_1 * (W x * (f i x * g i_1 x)) = W x * ((∑ a ∈ range n, c a * f a x) * ∑ b ∈ range n, d b * g b x)
    rw [sum_mul_sum];simp only [mul_sum];exact sum_congr rfl fun _ _=>sum_congr rfl fun _ _=>by ring) rfl
lemma I.mp (h:I f a) (e:β≃ᵐα) (k:MeasurePreserving e):I (fun x=>f (e x)) a :=
  ⟨k.integrable_comp_of_integrable h.i,(k.integral_comp' f).trans h.e⟩
variable [SigmaFinite (volume:Measure α)] [SigmaFinite (volume:Measure β)]
lemma Ip {n:ℕ} {f:Fin n→α→ℝ} {a:Fin n→ℝ} (h:∀i,I (f i) (a i)):I (fun x:Fin n→α=>∏i,f i (x i)) (∏i,a i) := …  -- left out, as it's much like another proof
lemma I.p {g:β→ℝ} (h:I f a) (k:I g b):I (fun x:α×β=>f x.1*g x.2) (a*b) :=
  ⟨h.i.mul_prod k.i,by rw [←h.e,←k.e];/-> ⊢ ∫ (x : α × β), f x.1 * g x.2 = (∫ (x : α), f x) * ∫ (x : β), g x -/ exact integral_prod_mul f g⟩
lemma ton {F:α×β→ℝ} (m:Measurable F) (p:∀x,0 ≤ F x) (h:∀x,I (fun y=>F (x,y)) (f x)) (k:I f a):I F a := by
  have i:Integrable F (volume.prod volume) := (integrable_prod_iff m.aestronglyMeasurable).2 ⟨.of_forall fun x=>(h x).i,by simpa only [norm_of_nonneg (p _),(h _).e] using k.i⟩
  exact ⟨i,(integral_prod F i).trans (by simp only [(h _).e,k.e])⟩
end
lemma one {f:Fin 8→Space→ℝ} {a:Fin 8→ℝ} (h:∀i,I (f i) (a i)) (i:Fin 8) {g:Space→ℝ} {b} (k:I g b):
 I (fun x:X=>g (x i)*∏j∈univ.erase i,f j (x j)) (b*∏j,if j=i then 1 else a j) := by
  refine (Ip (f:=fun j x=>if j=i then g x else f j x) (a:=fun j=>if j=i then b else a j) fun j=>by split_ifs;exacts [k,h j]).c (fun x=>?_) ?_ <;> simp [prod_ite,filter_ne',filter_eq']
lemma two {f:Fin 8→Space→ℝ} {a:Fin 8→ℝ} (h:∀i,I (f i) (a i)) (i j:Fin 8) (n:j≠i) {b} (k:I (fun x:Space×Space=>1/‖x.1-x.2‖*f j x.2*f i x.1) b):
 I (fun x:X=>1/‖x i-x j‖*∏l,f l (x l)) (b*∏l,if l=i∨l=j then 1 else a l) := by
  obtain ⟨j,rfl⟩ := Fin.exists_succAbove_eq n
  --> j : Fin 7;  n : i.succAbove j ≠ i
  --> k : I (fun x => 1 / ‖x.1 - x.2‖ * f (i.succAbove j) x.2 * f i x.1) b
  --> ⊢ I (fun x => 1 / ‖x i - x (i.succAbove j)‖ * ∏ l, f l (x l)) (b * ∏ l, if l = i ∨ l = i.succAbove j then 1 else a l)
  have A := (k.p (Ip fun l=>h (i.succAbove (j.succAbove l)))).mp MeasurableEquiv.prodAssoc.symm (volume_preserving_prodAssoc.symm _)
  --> A : I (fun x => 1 / ‖(MeasurableEquiv.prodAssoc.symm x).1.1 - (MeasurableEquiv.prodAssoc.symm x).1.2‖ * f (i.succAbove j) (MeasurableEquiv.prodAssoc.symm x).1.2 * f i (MeasurableEquiv.prodAssoc.symm x).1.1 * ∏ i_1, f (i.succAbove (j.succAbove i_1)) ((MeasurableEquiv.prodAssoc.symm x).2 i_1)) (b * ∏ i_1, a (i.succAbove (j.succAbove i_1)))
  have B := A.mp ((MeasurableEquiv.refl Space).prodCongr (MeasurableEquiv.piFinSuccAbove (fun _=>Space) j)) ((MeasurePreserving.id volume).prod (volume_preserving_piFinSuccAbove (fun _=>Space) j))
  refine (B.mp _ (volume_preserving_piFinSuccAbove (fun _=>Space) i)).c (fun x=>?_) ?_
  --> x : Fin (7 + 1) → Space  ⊢ (long)
  · rw [Fin.prod_univ_succAbove _ i,Fin.prod_univ_succAbove _ j]
    exact (by intros;ring:∀a b c d:ℝ,a*b*c*d=a*(c*(b*d))) _ _ _ _
  --> ⊢ b * ∏ i_1, a (i.succAbove (j.succAbove i_1)) = b * ∏ l, if l = i ∨ l = i.succAbove j then 1 else a l
  · rw [Fin.prod_univ_succAbove _ i,Fin.prod_univ_succAbove _ j];/-> ⊢ … = b * ((if i = i ∨ i = i.succAbove j then 1 else a i) * ((if i.succAbove j = i ∨ i.succAbove j = i.succAbove j then 1 else a (i.succAbove j)) * ∏ i_1, if i.succAbove (j.succAbove i_1) = i ∨ i.succAbove (j.succAbove i_1) = i.succAbove j then 1 else a (i.succAbove (j.succAbove i_1)))) -/ simp
def G (p:ℝ) (A x:Space) := exp (-p*‖x-A‖^2)
lemma ns (x:Space):‖x‖^2=∑k,x k^2 := by simp [EuclideanSpace.norm_sq_eq]
lemma g1 {p:ℝ} (h:0<p):I (fun x:ℝ=>exp (-p*x^2)) √(π/p) := ⟨integrable_exp_neg_mul_sq h,integral_gaussian p⟩
lemma g2 {p:ℝ} (h:0<p) (a b:ℝ):I (fun x:ℝ=>(x+a)*(x+b)*exp (-p*x^2)) ((1/(2*p)+a*b)*√(π/p)) := by
  have i := integrable_mul_exp_neg_mul_sq h
  --> i : Integrable (fun x => x * rexp (-p * x ^ 2)) volume
  have j:Integrable fun x:ℝ=>x^2*exp (-p*x^2) := by simpa using integrable_rpow_mul_exp_neg_mul_sq h (s:=2) (by norm_num)
  have k := (((I.mk j rfl).add ((I.mk i rfl).m (a+b))).sub ((g1 h).m (1/(2*p)))).i
  --> k : Integrable (fun x => x ^ 2 * rexp (-p * x ^ 2) + (a + b) * (x * rexp (-p * x ^ 2)) - 1 / (2 * p) * rexp (-p * x ^ 2)) volume
  have e := integral_eq_zero_of_hasDerivAt_of_integrable (fun x=>hdc ((((hasDerivAt_id' x).add_const (a+b)).fun_mul ((hasDerivAt_pow 2 x).const_mul (-p)).exp).const_mul (-1/(2*p))) (fun x=>by ring) (by norm_num;field_simp;ring)) k (((I.mk i rfl).add ((g1 h).m (a+b))).m (-1/(2*p))).i
  --> e : ∫ (x : ℝ), x ^ 2 * rexp (-p * x ^ 2) + (a + b) * (x * rexp (-p * x ^ 2)) - 1 / (2 * p) * rexp (-p * x ^ 2) = 0
  exact ((I.mk k e).add ((g1 h).m (1/(2*p)+a*b))).c (fun x=>by ring) (by ring)
lemma sp {f:Fin 3→ℝ→ℝ} {a:Fin 3→ℝ} (h:∀i,I (f i) (a i)) (A:Space):I (fun x:Space=>∏i,f i ((x-A) i)) (∏i,a i) := by
  have k:I (fun x:Space=>∏i,f i (x i)) _ := (Ip h).mp (MeasurableEquiv.toLp 2 _).symm (PiLp.volume_preserving_ofLp _)
  --> k : I (fun x => ∏ i, f i (x.ofLp i)) (∏ i, a i)
  exact ⟨k.i.comp_sub_right A,(integral_sub_right_eq_self _ A).trans k.e⟩
lemma g3 {p:ℝ} (h:0<p) (A):I (G p A) (√(π/p)^3) :=
  (sp (fun _=>g1 h) A).c (fun x=>by rw [G,ns,mul_sum,exp_sum]) (Fin.prod_const _ _)
lemma g4 {p:ℝ} (h:0<p) (A:Space) (k:Fin 3) (a b:ℝ):I (fun x:Space=>((x-A) k+a)*((x-A) k+b)*G p A x) ((1/(2*p)+a*b)*√(π/p)^3) := by
  refine (sp (f:=fun i x=>(if i=k then (x+a)*(x+b) else 1)*exp (-p*x^2)) (a:=fun i=>(if i=k then 1/(2*p)+a*b else 1)*√(π/p)) (fun i=>by split_ifs;exacts [g2 h a b,(g1 h).m 1]) A).c (fun x=>?_) ?_ <;>
  simp only [prod_mul_distrib,prod_ite_eq',mem_univ,if_true,G,ns,mul_sum,exp_sum,Fin.prod_const]
lemma gp {p q:ℝ} (h:0<p+q) (A B x):G p A x*G q B x=G (p*q/(p+q)) B A*G (p+q) ((p+q)⁻¹•(p•A+q•B)) x := by
  simp only [G,←exp_add,ns,Fin.sum_univ_three];congr 1;simp;field_simp;ring
lemma g5 {p q:ℝ} (h:0<p+q) (A B):I (fun x=>G p A x*G q B x) (G (p*q/(p+q)) B A*√(π/(p+q))^3) :=
  ((g3 h _).m _).c (fun x=>(gp h A B x).symm) rfl
def J (p D t:ℝ) := exp (-(p*t^2/(p+t^2))*D)*√(π/(p+t^2))^3
lemma jj {p:ℝ} (h:0<p) (D:ℝ):IntegrableOn (J p D) (Set.Ioi 0) ∧ ∫t in Set.Ioi 0,J p D t=√π/2*bo p D := by
  let F := fun u:ℝ=>√π*π/p*∫t in (0:ℝ)..u,exp (-(p*D)*t^2)
  have dF u:HasDerivAt F (√π*π/p*exp (-(p*D)*u^2)) u := ((by fun_prop:Continuous fun t:ℝ=>exp (-(p*D)*t^2)).integral_hasStrictDerivAt 0 u).hasDerivAt.const_mul _
  have d (t:ℝ):HasDerivAt (fun t=>F (t/√(p+t^2))) (J p D t) t := by
    have q:0<p+t^2 := by positivity
    refine hdc ((dF _).comp t ((hasDerivAt_id' t).fun_div (((hasDerivAt_pow 2 t).const_add p).sqrt q.ne') (by positivity))) (fun _=>rfl) ?_
    --> ⊢ √π * π / p * rexp (-(p * D) * (t / √(p + t ^ 2)) ^ 2) * ((1 * √(p + t ^ 2) - t * (↑2 * t ^ (2 - 1) / (2 * √(p + t ^ 2)))) / √(p + t ^ 2) ^ 2) = J p D t
    have e:-(p*D)*(t/√(p+t^2))^2= -(p*t^2/(p+t^2))*D := by rw [div_pow,sq_sqrt q.le];/-> ⊢ -(p * D) * (t ^ 2 / (p + t ^ 2)) = -(p * t ^ 2 / (p + t ^ 2)) * D -/ ring
    rw [e,J,sqrt_div pi_pos.le];generalize exp _=E
    --> E : ℝ  ⊢ √π * π / p * E * … = E * (√π / √(p + t ^ 2)) ^ 3
    norm_num;field_simp;rw [sq_sqrt q.le,sq_sqrt pi_pos.le];/-> ⊢ π * E * (p + t ^ 2 - t ^ 2) = π * p * E -/ ring
  have l:Filter.Tendsto (fun t:ℝ=>t/√(p+t^2)) .atTop (nhds 1) := by
    have := ((((Filter.tendsto_pow_atTop (α:=ℝ) two_ne_zero).const_div_atTop p).add_const 1).sqrt).inv₀ (by simp)
    --> this : Filter.Tendsto (fun x => (√(p / x ^ 2 + 1))⁻¹) Filter.atTop (nhds (√(0 + 1))⁻¹)
    simp only [zero_add,sqrt_one,inv_one] at this
    --> this : Filter.Tendsto (fun x => (√(p / x ^ 2 + 1))⁻¹) Filter.atTop (nhds 1)
    refine this.congr' ?_
    --> ⊢ (fun x => (√(p / x ^ 2 + 1))⁻¹) =ᶠ[Filter.atTop] fun t => t / √(p + t ^ 2)
    filter_upwards [Filter.eventually_gt_atTop 0] with t ht
    --> t : ℝ;  ht : 0 < t  ⊢ (√(p / t ^ 2 + 1))⁻¹ = t / √(p + t ^ 2)
    rw [div_add_one (by positivity),sqrt_div (by positivity),sqrt_sq ht.le,inv_div]
  have L := (dF 1).continuousAt.tendsto.comp l
  --> L : Filter.Tendsto (F ∘ fun t => t / √(p + t ^ 2)) Filter.atTop (nhds (F 1))
  have n t:0 ≤ J p D t := by unfold J;/-> ⊢ 0 ≤ rexp (-(p * t ^ 2 / (p + t ^ 2)) * D) * √(π / (p + t ^ 2)) ^ 3 -/ positivity
  refine ⟨integrableOn_Ioi_deriv_of_nonneg' (fun t _=>d t) (fun t _=>n t) L,?_⟩
  --> ⊢ ∫ (t : ℝ) in Set.Ioi 0, J p D t = √π / 2 * bo p D
  rw [integral_Ioi_of_hasDerivAt_of_nonneg' (fun t _=>d t) (fun t _=>n t) L]
  --> ⊢ F 1 - F (0 / √(p + 0 ^ 2)) = √π / 2 * bo p D
  simp [F,bo,boys];/-> ⊢ √π * π / p * ∫ (t : ℝ) in 0..1, rexp (-(p * D * t ^ 2)) = √π / 2 * (2 * π / p * ∫ (t : ℝ) in 0..1, rexp (-(p * D * t ^ 2))) -/ ring
lemma cou {α:Type} [MeasureSpace α] [SigmaFinite (volume:Measure α)] {f d:α→ℝ} {p:ℝ} (hp:0<p) (c D:ℝ) (mf:Measurable f) (md:Measurable d) (n:∀x,0 ≤ f x) (z:∀ᵐx,0<d x) (h:∀t:ℝ,I (fun x=>f x*exp (-d x^2*t^2)) (c*J p D t)):I (fun x=>1/d x*f x) (c*bo p D) := by
  have i:Integrable (fun y:ℝ×α=>f y.2*exp (-d y.2^2*y.1^2)) ((volume.restrict (Set.Ioi 0)).prod volume) :=
    (integrable_prod_iff (Measurable.aestronglyMeasurable (by fun_prop))).2 ⟨.of_forall fun t=>(h t).i,by simpa only [norm_of_nonneg (mul_nonneg (n _) (exp_pos _).le),(h _).e] using (jj hp D).1.const_mul c⟩
  have e:(fun x=>2/√π*∫t in Set.Ioi (0:ℝ),f x*exp (-d x^2*t^2))=ᵐ[volume] fun x=>1/d x*f x := by
    filter_upwards [z] with x hx
    --> x : α;  hx : 0 < d x
    --> ⊢ 2 / √π * ∫ (t : ℝ) in Set.Ioi 0, f x * rexp (-d x ^ 2 * t ^ 2) = 1 / d x * f x
    rw [integral_const_mul,integral_gaussian_Ioi,sqrt_div pi_pos.le,sqrt_sq hx.le];/-> ⊢ 2 / √π * (f x * (√π / d x / 2)) = 1 / d x * f x -/ field_simp
  refine ⟨(i.integral_prod_right.const_mul _).congr e,?_⟩
  --> ⊢ ∫ (x : α), 1 / d x * f x = c * bo p D
  rw [←integral_congr_ae e,integral_const_mul,←integral_integral_swap (f:=fun t x=>f x*exp (-d x^2*t^2)) i]
  --> ⊢ 2 / √π * ∫ (x : ℝ) in Set.Ioi 0, ∫ (y : α), f y * rexp (-d y ^ 2 * x ^ 2) = c * bo p D
  simp only [(h _).e];rw [integral_const_mul,(jj hp D).2];/-> ⊢ 2 / √π * (c * (√π / 2 * bo p D)) = c * bo p D -/ field_simp
lemma c1 {p:ℝ} (h:0<p) (A B:Space):I (fun x=>1/‖x-B‖*G p A x) (1*bo p (‖A-B‖^2)) := by
  refine cou h _ _ (by unfold G;fun_prop) (by fun_prop) (fun _=>(exp_pos _).le) ((volume.ae_ne B).mono fun x h=>norm_sub_pos_iff.2 h) fun t=>?_
  --> t : ℝ  ⊢ I (fun x => G p A x * rexp (-‖x - B‖ ^ 2 * t ^ 2)) (1 * J p (‖A - B‖ ^ 2) t)
  exact (g5 (p:=p) (q:=t^2) (by positivity) A B).c (fun x=>by unfold G;congr 2;ring) (one_mul _).symm
lemma ane {α:Type} [MeasureSpace α] {f:α→Space} (m:Measurable f):∀ᵐx:α×Space,0<‖f x.1-x.2‖ :=
  (Measure.ae_prod_iff_ae_ae (measurableSet_lt (by fun_prop) (by fun_prop))).2 (.of_forall fun x=>(volume.ae_ne (f x)).mono fun y h=>norm_sub_pos_iff.2 h.symm)
lemma gs (p A B):G p A B=G p B A := by rw [G,G,norm_sub_rev]
lemma c2 {p q:ℝ} (h:0<p) (k:0<q) (A B:Space):I (fun x:Space×Space=>1/‖x.1-x.2‖*(G p A x.1*G q B x.2)) (√(π/(p+q))^3*bo (p*q/(p+q)) (‖A-B‖^2)) := by
  refine cou (d:=fun x:Space×Space=>‖x.1-x.2‖) (f:=fun x=>G p A x.1*G q B x.2) (by positivity) _ _ (by unfold G;fun_prop) (by fun_prop) (fun _=>by unfold G;positivity) (by have h := ane (f:=fun x:Space=>x) measurable_id; exact h) fun t=>?_
  --> t : ℝ
  --> ⊢ I (fun x => G p A x.1 * G q B x.2 * rexp (-‖x.1 - x.2‖ ^ 2 * t ^ 2)) (√(π / (p + q)) ^ 3 * J (p * q / (p + q)) (‖A - B‖ ^ 2) t)
  refine (ton (F:=fun x:Space×Space=>G p A x.1*(G q B x.2*G (t^2) x.1 x.2)) (by unfold G;fun_prop) (fun _=>by unfold G;positivity) (fun x=>((g5 (p:=q) (q:=t^2) (by positivity) B x).m (G p A x)).c (fun _=>rfl) (by rw [gs _ x B];ring)) ((g5 (p:=p) (q:=q*t^2/(q+t^2)) (by positivity) A B).m (√(π/(q+t^2))^3))).c (fun x=>?_) ?_
  --> x : Space × Space
  --> ⊢ G p A x.1 * (G q B x.2 * G (t ^ 2) x.1 x.2) = G p A x.1 * G q B x.2 * rexp (-‖x.1 - x.2‖ ^ 2 * t ^ 2)
  · rw [gs (t^2),←mul_assoc];unfold G;congr 2;/-> ⊢ -t ^ 2 * ‖x.1 - x.2‖ ^ 2 = -‖x.1 - x.2‖ ^ 2 * t ^ 2 -/ ring
  --> ⊢ √(π / (q + t ^ 2)) ^ 3 * (G (p * (q * t ^ 2 / (q + t ^ 2)) / (p + q * t ^ 2 / (q + t ^ 2))) B A * √(π / (p + q * t ^ 2 / (q + t ^ 2))) ^ 3) = √(π / (p + q)) ^ 3 * J (p * q / (p + q)) (‖A - B‖ ^ 2) t
  · have e:∀a b c d e f:ℝ,b=e→a*c=d*f→a^3*(b*c^3)=d^3*(e*f^3) := by intros;/-> a✝¹ : b✝ = e✝;  a✝ : a✝² * c✝ = d✝ * f✝  ⊢ a✝² ^ 3 * (b✝ * c✝ ^ 3) = d✝ ^ 3 * (e✝ * f✝ ^ 3) -/ grind
    apply e
    --> ⊢ … = rexp (-(p * q / (p + q) * t ^ 2 / (p * q / (p + q) + t ^ 2)) * ‖A - B‖ ^ 2)
    · unfold G;congr 3;field_simp;/-> ⊢ t ^ 2 * (p * q + t ^ 2 * (p + q)) = t ^ 2 * (p * (q + t ^ 2) + q * t ^ 2) -/ ring
    --> ⊢ √(π / (q + t ^ 2)) * √(π / (p + q * t ^ 2 / (q + t ^ 2))) = √(π / (p + q)) * √(π / (p * q / (p + q) + t ^ 2))
    · rw [←sqrt_mul (by positivity),←sqrt_mul (by positivity)];congr 1;field_simp;/-> ⊢ q * p + t ^ 2 * (p + q) = (q + t ^ 2) * p + q * t ^ 2 -/ ring
def Z (z:ℝ):Space := !₂[0,0,z]
lemma zz (a b):‖Z a-Z b‖^2=(a-b)^2 := by simp [ns,Z,Fin.sum_univ_three]
lemma zn (a b):‖Z a-Z b‖=|a-b| := by rw [←sqrt_sq_eq_abs,←zz,sqrt_sq (norm_nonneg _)]
def pr (a:ℕ) := G (w a) (Z (z a))
lemma wp (a b):0<w a+w b := by unfold w;/-> ⊢ 0 < rexp (al a) + rexp (al b) -/ positivity
lemma pp (a b x):pr a x*pr b x=pre a b*G (w a+w b) (Z (cen a b)) x := by
  rw [pr,pr,gp (wp a b),G,zz];congr 2;ext k;fin_cases k <;> simp [Z,cen];/-> ⊢ (w a + w b)⁻¹ * (w a * z a) + (w a + w b)⁻¹ * (w b * z b) = (w a * z a + w b * z b) / (w a + w b) -/ ring
def ph (i:ℕ) (x:Space) := ∑a∈range 32,co i a*pr a x
def dp (k:Fin 3) (a:ℕ) (x:Space) := -2*w a*(x k-Z (z a) k)*pr a x
def dh (k:Fin 3) (i:ℕ) (x:Space) := ∑a∈range 32,co i a*dp k a x
def vn (x:Space) := 3/‖x-Z 4.021‖+4/‖x-Z (-1.899)‖+1/‖x-Z (-4.465)‖
lemma pS (a b):I (fun x=>pr a x*pr b x) (s0 a b) := ((g3 (wp a b) _).m _).c (fun x=>(pp a b x).symm) rfl
lemma pV (a b):I (fun x=>vn x*(pr a x*pr b x)) (3*v0 a b 4.021+4*v0 a b (-1.899)+v0 a b (-4.465)) := by
  have h y := (c1 (wp a b) (Z (cen a b)) (Z y)).m (pre a b)
  --> h : ∀ (y : ℝ), I (fun x => pre a b * (1 / ‖x - Z y‖ * G (w a + w b) (Z (cen a b)) x)) (pre a b * (1 * bo (w a + w b) (‖Z (cen a b) - Z y‖ ^ 2)))
  exact ((((h 4.021).m 3).add ((h (-1.899)).m 4)).add (h (-4.465))).c (fun x=>by rw [pp,vn];ring) (by simp only [zz,v0,one_mul])
lemma pR (a b d e):I (fun x:Space×Space=>1/‖x.1-x.2‖*(pr a x.1*pr b x.1)*(pr d x.2*pr e x.2)) (e0 a b d e) :=
  ((c2 (wp a b) (wp d e) (Z (cen a b)) (Z (cen d e))).m (pre a b*pre d e)).c (fun x=>by rw [pp,pp];ring) (by rw [zz];/-> ⊢ pre a b * pre d e * (√(π / (w a + w b + (w d + w e))) ^ 3 * bo ((w a + w b) * (w d + w e) / (w a + w b + (w d + w e))) ((cen a b - cen d e) ^ 2)) = e0 a b d e -/ rfl)
lemma oS (i j):I (fun x=>ph i x*ph j x) (S i j) := (Ib 32 (co i) (co j) fun a b=>(pS a b).m 1).c (fun _=>one_mul _) (by simp only [one_mul,S])
lemma oT (i j k):I (fun x=>dh k i x*dh k j x) (T i j k) := by
  refine (Ib 32 (co i) (co j) (W:=fun _=>1) (f:=dp k) (g:=dp k) (v:=fun a b=>t0 a b k) fun a b=>?_).c (fun _=>one_mul _) rfl
  --> a b : ℕ  ⊢ I (fun x => 1 * (dp k a x * dp k b x)) (t0 a b ↑k)
  refine ((g4 (wp a b) (Z (cen a b)) k (Z (cen a b) k-Z (z a) k) (Z (cen a b) k-Z (z b) k)).m (4*w a*w b*pre a b)).c (fun x=>?_) ?_
  --> x : Space
  --> ⊢ 4 * w a * w b * pre a b * (((x - Z (cen a b)).ofLp k + ((Z (cen a b)).ofLp k - (Z (z a)).ofLp k)) * ((x - Z (cen a b)).ofLp k + ((Z (cen a b)).ofLp k - (Z (z b)).ofLp k)) * G (w a + w b) (Z (cen a b)) x) = 1 * (dp k a x * dp k b x)
  · simp only [dp,PiLp.sub_apply];rw [mul_mul_mul_comm _ (pr a x),pp];/-> ⊢ 4 * w a * w b * pre a b * ((x.ofLp k - (Z (cen a b)).ofLp k + …) * (x.ofLp k - (Z (cen a b)).ofLp k + …) * G (w a + w b) (Z (cen a b)) x) = 1 * (-2 * w a * (x.ofLp k - (Z (z a)).ofLp k) * (-2 * w b * (x.ofLp k - (Z (z b)).ofLp k)) * (pre a b * G (w a + w b) (Z (cen a b)) x)) -/ ring
  --> ⊢ 4 * w a * w b * pre a b * ((1 / (2 * (w a + w b)) + ((Z (cen a b)).ofLp k - (Z (z a)).ofLp k) * ((Z (cen a b)).ofLp k - (Z (z b)).ofLp k)) * √(π / (w a + w b)) ^ 3) = t0 a b ↑k
  · unfold t0 s0;generalize √_=r;/-> r : ℝ  ⊢ 4 * w a * w b * pre a b * (… * r ^ 3) = 4 * w a * w b * (pre a b * r ^ 3) * (1 / (2 * (w a + w b)) + if ↑k = 2 then (cen a b - z a) * (cen a b - z b) else 0) -/ fin_cases k <;> simp [Z] <;> ring
lemma oR (i j k l):I (fun x:Space×Space=>1/‖x.1-x.2‖*(ph k x.2*ph l x.2)*(ph i x.1*ph j x.1)) (R i j k l) :=
  Ib 32 (co i) (co j) fun a b=>(Ib 32 (co k) (co l) (pR a b)).c (fun _=>mul_right_comm _ _ _) rfl
def tm (t:ℕ) (x:X) := ∏i:Fin 8,ph (o t i) (x i)
def psi (x:X) := ∑t∈range 576,c t*tm t x
@[fun_prop] lemma prs (a):ContDiff ℝ (⊤:ℕ∞) (pr a) := (contDiff_const.mul ((contDiff_id.sub contDiff_const).norm_sq ℝ)).exp
lemma psis:ContDiff ℝ (⊤:ℕ∞) psi := by unfold psi tm ph;/-> ⊢ ContDiff ℝ ↑⊤ fun x => ∑ t ∈ range 576, c t * ∏ i, ∑ a ∈ range 32, co (o t ↑i) a * pr a (x i) -/ fun_prop
lemma anti (h:Facts):Pauli 4 psi := by
  intro i j n s x
  --> i j : Fin 8;  n : i ≠ j;  s : ↑i < 4 ↔ ↑j < 4;  x : Fin 8 → Space
  --> ⊢ psi (x ∘ ⇑(Equiv.swap i j)) = -psi x
  have H t (k:t∈range 576) := ((h.1 i i.2 j j.2 t (mem_range.1 k)).resolve_left (by omega)).resolve_left (by omega)
  --> H : ∀ t ∈ range 576, sw (↑i) (↑j) t < 576 ∧ sw (↑i) (↑j) (sw (↑i) (↑j) t) = t ∧ c (sw (↑i) (↑j) t) = -c t ∧ ∀ k < 8, o (sw (↑i) (↑j) t) k = o t (if k = ↑i then ↑j else if k = ↑j then ↑i else k)
  rw [psi,psi,←sum_neg_distrib]
  --> ⊢ ∑ t ∈ range 576, c t * tm t (x ∘ ⇑(Equiv.swap i j)) = ∑ x_1 ∈ range 576, -(c x_1 * tm x_1 x)
  refine sum_nbij' (sw i j) (sw i j) (fun t k=>mem_range.2 (H t k).1) (fun t k=>mem_range.2 (H t k).1) (fun t k=>(H t k).2.1) (fun t k=>(H t k).2.1) fun t k=>?_
  --> t : ℕ;  k : t ∈ range 576
  --> ⊢ c t * tm t (x ∘ ⇑(Equiv.swap i j)) = -(c (sw (↑i) (↑j) t) * tm (sw (↑i) (↑j) t) x)
  rw [(H t k).2.2.1,neg_mul,neg_neg,tm,tm,←Equiv.prod_comp (Equiv.swap i j)]
  --> ⊢ c t * ∏ i_1, ph (o t ↑((Equiv.swap i j) i_1)) ((x ∘ ⇑(Equiv.swap i j)) ((Equiv.swap i j) i_1)) = c t * ∏ i_1, ph (o (sw (↑i) (↑j) t) ↑i_1) (x i_1)
  congr 1;refine prod_congr rfl fun l _=>?_
  --> l : Fin 8;  x✝ : l ∈ univ
  --> ⊢ ph (o t ↑((Equiv.swap i j) l)) ((x ∘ ⇑(Equiv.swap i j)) ((Equiv.swap i j) l)) = ph (o (sw (↑i) (↑j) t) ↑l) (x l)
  rw [(H t k).2.2.2 l l.2,Function.comp_apply,Equiv.swap_apply_self]
  --> ⊢ ph (o t ↑((Equiv.swap i j) l)) (x l) = ph (o t (if ↑l = ↑i then ↑j else if ↑l = ↑j then ↑i else ↑l)) (x l)
  simp only [Equiv.swap_apply_def,Fin.val_inj,apply_ite Fin.val]
lemma iN:I (fun x=>psi x^2) NN :=
  (Ib 576 c c (W:=fun _=>1) (f:=tm) (g:=tm) fun t u=>(Ip fun i:Fin 8=>oS (o t i) (o u i)).c (fun x=>by simp only [tm,prod_mul_distrib,one_mul]) rfl).c (fun x=>by rw [one_mul,sq,psi]) (by simp only [NN,Finset.prod_range])
def ee (i:Fin 8) (k:Fin 3):X := Pi.single i (EuclideanSpace.single k 1)
lemma dn (x A:Space) (k:Fin 3):HasDerivAt (fun t:ℝ=>‖x+t•EuclideanSpace.single k 1-A‖^2) (2*(x k-A k)) 0 :=
  hdc ((((hasDerivAt_id' (0:ℝ)).smul_const (EuclideanSpace.single k (1:ℝ))).const_add x).sub_const A).norm_sq (fun _=>rfl) (by simp [EuclideanSpace.inner_single_right])
lemma dph (a k) (x:Space):HasDerivAt (fun t:ℝ=>ph a (x+t•EuclideanSpace.single k 1)) (dh k a x) 0 :=
  HasDerivAt.fun_sum fun b _=>HasDerivAt.const_mul _ (hdc ((dn x (Z (z b)) k).const_mul (-w b)).exp (fun _=>rfl) (by simp [dp,pr,G];/-> ⊢ rexp (-(w b * ‖x - Z (z b)‖ ^ 2)) * (w b * (2 * (x.ofLp k - (Z (z b)).ofLp k))) = 2 * w b * (x.ofLp k - (Z (z b)).ofLp k) * rexp (-(w b * ‖x - Z (z b)‖ ^ 2)) -/ ring))
def dt (i:Fin 8) (k t) (x:X) := dh k (o t i) (x i)*∏j∈univ.erase i,ph (o t j) (x j)
lemma iT (i k):I (fun x=>fderiv ℝ psi x (ee i k)^2) (TT i k) := by
  have d x:fderiv ℝ psi x (ee i k)=∑t∈range 576,c t*dt i k t x := by
    refine HasDerivAt.unique ((psis.differentiable (by simp) x).hasFDerivAt.hasLineDerivAt _) (HasDerivAt.fun_sum fun t _=>HasDerivAt.const_mul _ ?_)
    --> t : ℕ;  x✝ : t ∈ range 576  ⊢ HasDerivAt (fun t_1 => tm t (x + t_1 • ee i k)) (dt i k t x) 0
    refine hdc ((dph (o t i) k (x i)).mul_const (∏j∈univ.erase i,ph (o t j) (x j))) (fun s=>?_) rfl
    --> s : ℝ
    --> ⊢ ph (o t ↑i) (x i + s • EuclideanSpace.single k 1) * ∏ j ∈ univ.erase i, ph (o t ↑j) (x j) = tm t (x + s • ee i k)
    rw [tm,←mul_prod_erase _ _ (mem_univ i)];congr 1
    --> ⊢ ph (o t ↑i) (x i + s • EuclideanSpace.single k 1) = ph (o t ↑i) ((x + s • ee i k) i)
    · simp [ee]
    --> ⊢ ∏ j ∈ univ.erase i, ph (o t ↑j) (x j) = ∏ x_1 ∈ univ.erase i, ph (o t ↑x_1) ((x + s • ee i k) x_1)
    · exact prod_congr rfl fun j h=>by simp [ee,ne_of_mem_erase h]
  exact (Ib 576 c c (W:=fun _=>1) (f:=dt i k) (g:=dt i k) fun t u=>(one (fun i=>oS (o t i) (o u i)) i (oT (o t i) (o u i) k)).c (fun x=>by simp only [dt,prod_mul_distrib];ring) rfl).c (fun x=>by rw [one_mul,sq,d]) (by simp only [TT,P1,Finset.prod_range,Fin.val_inj])
def nr:ℝ := 12/5.92+3/8.486+4/2.566
lemma pot (x:X):MM.potential x=∑i,((∑j∈Iio i,1/‖x i-x j‖)-vn (x i))+nr := by
  have e:nuclei=[(3,Z 4.021),(4,Z (-1.899)),(1,Z (-4.465))] := rfl
  show coulomb nuclei x+nuclearRepulsion nuclei=_
  --> ⊢ coulomb nuclei x + nuclearRepulsion nuclei = ∑ i, (∑ j < i, 1 / ‖x i - x j‖ - vn (x i)) + nr
  rw [e];congr 1
  --> ⊢ coulomb [(3, Z 4.021), (4, Z (-1.899)), (1, Z (-4.465))] x = ∑ i, (∑ j < i, 1 / ‖x i - x j‖ - vn (x i))
  · simp [coulomb,vn,add_assoc]
  --> ⊢ nuclearRepulsion [(3, Z 4.021), (4, Z (-1.899)), (1, Z (-4.465))] = nr
  · norm_num [nuclearRepulsion,zn,nr]
lemma iV:I (fun x=>MM.potential x*psi x^2) (EE-∑i:Fin 8,∑k:Fin 3,TT i k/2) := by
  have A (i:Fin 8):I (fun x=>vn (x i)*psi x^2) (VV i) :=
    (Ib 576 c c (W:=fun x=>vn (x i)) (f:=tm) (g:=tm) fun t u=>(one (fun i=>oS (o t i) (o u i)) i (Ib 32 (co (o t i)) (co (o u i)) pV)).c (fun x=>by rw [tm,tm,←prod_mul_distrib,←mul_prod_erase _ _ (mem_univ i)];exact mul_assoc _ _ _) rfl).c (fun x=>by rw [sq,psi]) (by simp only [VV,V,P1,Finset.prod_range,Fin.val_inj])
  have B (i j:Fin 8) (h:j∈Iio i):I (fun x=>1/‖x i-x j‖*psi x^2) (RR i j) :=
    (Ib 576 c c (W:=fun x:X=>1/‖x i-x j‖) (f:=tm) (g:=tm) fun t u=>(two (fun i=>oS (o t i) (o u i)) i j (mem_Iio.1 h).ne (oR _ _ _ _)).c (fun x=>by simp only [tm,prod_mul_distrib]) rfl).c (fun x=>by rw [sq,psi]) (by simp only [RR,P2,Finset.prod_range,Fin.val_inj])
  refine ((Is univ fun i _=>(Is _ (B i)).sub (A i)).add (iN.m nr)).c (fun x=>by simp only [pot,add_mul,sum_mul,sub_mul]) ?_
  --> ⊢ ∑ i, (∑ i_1 < i, RR ↑i ↑i_1 - VV ↑i) + nr * NN = EE - ∑ i, ∑ k, TT ↑i ↑k / 2
  simp only [EE,Finset.sum_range,add_sub_cancel_left,nr]
  --> ⊢ … + (12 / 5.92 + 3 / 8.486 + 4 / 2.566) * NN = ∑ i, ((∑ i_1, if ↑i_1 < ↑i then RR ↑i ↑i_1 else 0) - VV ↑i) + (12 / 5.92 + 3 / 8.486 + 4 / 2.566) * NN
  simp only [←Fin.lt_def,←sum_filter,filter_gt_eq_Iio]
lemma kin (f:X→ℝ) (x):kinetic MM.mass f x=∑i,∑k,1/2*fderiv ℝ f x (ee i k)^2 := by
  simp [kinetic,molecule,ee,div_eq_inv_mul]
lemma en {f:X→ℝ} {t:Fin 8→Fin 3→ℝ} {v} (T:∀i k,I (fun x=>fderiv ℝ f x (ee i k)^2) (t i k)) (V:I (fun x=>MM.potential x*f x^2) v):MM.energy f=∑i,∑k,t i k/2+v :=
  (((Is univ fun i _=>Is univ fun k _=>(T i k).m (1/2)).add V).c (fun x=>by rw [kin]) (by simp [div_eq_inv_mul])).e
structure Rad where
  r:ℝ
  p:ℝ→ℝ
  q:ℝ→ℝ
  c:Continuous q
  h:∀s,HasDerivAt p (q s) s
  n:∀s,0 ≤ s→s ≤ r→0 ≤ p s
  m:∀s,0 ≤ s→s ≤ r→0 ≤ (r-s)*(p s-s*q s)+2*s*p s
def Rad.f (F:Rad) (s:ℝ) := max (F.r-s) 0^2*F.p s
def Rad.d (F:Rad) (s:ℝ) := max (F.r-s) 0^2*F.q s-2*max (F.r-s) 0*F.p s
def Rad.L (F:Rad) (s:ℝ) := F.d s/2+F.f s/s-F.f s^2/2
lemma clr {u v d m a b c:ℝ} (h:0<u) (k:0<v) (l:0<d) (e:0 ≤ d*((a-m)*u*v-b*v-c*u)):m ≤ a-b/u-c/v := by
  refine sub_nonneg.1 ((div_nonneg e (show 0 ≤ d*u*v by positivity)).trans_eq ?_)
  --> ⊢ d * ((a - m) * u * v - b * v - c * u) / (d * u * v) = a - b / u - c / v - m
  field_simp;/-> ⊢ v * ((a - m) * u - b) - u * c = v * (a * u - b) - u * c - m * u * v -/ ring
lemma dct {F:ℝ→X→ℝ} {b:X→ℝ} (i:Integrable b) (m:∀t,AEStronglyMeasurable (F t)) (c:∀x,Continuous (F · x)) (h:∀t,|t| ≤ 1→∀x,‖F t x‖ ≤ b x):(∀t,|t| ≤ 1→Integrable (F t))∧Filter.Tendsto (fun t=>∫x,F t x) (nhds 0) (nhds (∫x,F 0 x)) := by
  refine ⟨fun t k=>i.mono' (m t) (.of_forall (h t k)),continuousAt_of_dominated (.of_forall m) ?_ i (.of_forall fun x=>(c x).continuousAt)⟩
  --> ⊢ ∀ᶠ (x : ℝ) in nhds 0, ∀ᵐ (a : X), ‖F x a‖ ≤ b a
  filter_upwards [eventually_abs_sub_lt (0:ℝ) one_pos] with t k
  --> t : ℝ;  k : |t - 0| < 1  ⊢ ∀ᵐ (a : X), ‖F t a‖ ≤ b a
  exact .of_forall (h t (by simpa using k.le))
lemma bump:∃b:X→ℝ,ContDiff ℝ (⊤:ℕ∞) b∧HasCompactSupport b∧b 0=1∧∀x (e:Equiv.Perm (Fin 8)),b (x∘e)=b x := by
  let b:ContDiffBump (0:Space) := ⟨1,2,one_pos,one_lt_two⟩
  have s:ContDiff ℝ (⊤:ℕ∞) b := b.contDiff
  refine ⟨fun x=>∏i,b (x i),contDiff_prod fun i _=>s.comp (by fun_prop),?_,?_,fun x e=>Equiv.prod_comp e fun i=>b (x i)⟩
  --> ⊢ HasCompactSupport fun x => ∏ i, ↑b (x i)
  · refine .intro (isCompact_univ_pi fun _=>b.hasCompactSupport) fun x h=>?_
    --> x : X;  h : x ∉ Set.univ.pi fun x => tsupport ↑b  ⊢ ∏ i, ↑b (x i) = 0
    by_contra n
    --> n : ¬∏ i, ↑b (x i) = 0  ⊢ False
    exact h fun i _=>subset_tsupport _ (prod_ne_zero_iff.1 n i (mem_univ i))
  --> ⊢ (fun x => ∏ i, ↑b (x i)) 0 = 1
  · exact prod_eq_one fun _ _=>b.one_of_mem_closedBall (by simp [b])
lemma cutoff (f:X→ℝ) (s:ContDiff ℝ (⊤:ℕ∞) f) (p:Pauli 4 f) {n e u:ℝ} {τ:Fin 8→Fin 3→ℝ} (N:I (fun x=>f x^2) n) (T:∀i k,I (fun x=>fderiv ℝ f x (ee i k)^2) (τ i k)) (V:I (fun x=>MM.potential x*f x^2) (e-∑i,∑k,τ i k/2)) (hn:0<n) (he:e<u*n):∃g,MM.IsState g∧MM.energy g<u := by
  obtain ⟨b,bs,bc,b0,bp⟩ := bump
  --> b : X → ℝ;  bs : ContDiff ℝ (↑⊤) b;  bc : HasCompactSupport b;  b0 : b 0 = 1
  --> bp : ∀ (x : Fin 8 → Space) (e : Equiv.Perm (Fin 8)), b (x ∘ ⇑e) = b x
  have c1 := bs.continuous
  --> c1 : Continuous b
  have c2 := s.continuous
  --> c2 : Continuous f
  have c3 := bs.continuous_fderiv (by simp)
  --> c3 : Continuous (fderiv ℝ b)
  have c4 := s.continuous_fderiv (by simp)
  --> c4 : Continuous (fderiv ℝ f)
  have bd {g:X→ℝ} (c:Continuous g) (h:HasCompactSupport g):∃C,∀x,g x^2 ≤ C := by
    obtain ⟨C,k⟩ := c.bounded_above_of_compact_support h
    --> C : ℝ;  k : ∀ (x : X), ‖g x‖ ≤ C
    exact ⟨C^2,fun x=>sq_le_sq.2 ((k x).trans (le_abs_self _))⟩
  obtain ⟨C,hC⟩ := bd c1 bc
  --> C : ℝ;  hC : ∀ (x : X), b x ^ 2 ≤ C
  have A {g:X→ℝ} (h:Integrable g) := dct (F:=fun t x=>b (t•x)^2*g x) (b:=fun x=>C*‖g x‖) (h.norm.const_mul C) (fun t=>(by fun_prop:Continuous fun x:X=>b (t•x)^2).aestronglyMeasurable.mul h.1) (by intro x;fun_prop) (fun t _ x=>by rw [norm_mul,norm_of_nonneg (sq_nonneg _)];gcongr;/-> g : X → ℝ;  h : Integrable g volume;  t : ℝ;  x✝ : |t| ≤ 1;  x : X  ⊢ b (t • x) ^ 2 ≤ C -/ exact hC _)
  --> A : ∀ {g : X → ℝ}, Integrable g volume → (∀ (t : ℝ), |t| ≤ 1 → Integrable (fun x => b (t • x) ^ 2 * g x) volume) ∧ Filter.Tendsto (fun t => ∫ (x : X), b (t • x) ^ 2 * g x) (nhds 0) (nhds (∫ (x : X), b (0 • x) ^ 2 * g x))
  let D (v:X) (t:ℝ) (x:X) := b (t•x)*fderiv ℝ f x v+f x*(t*fderiv ℝ b (t•x) v)
  have B i k:(∀t,|t| ≤ 1→Integrable fun x=>D (ee i k) t x^2)∧Filter.Tendsto (fun t=>∫x,D (ee i k) t x^2) (nhds 0) (nhds (∫x,D (ee i k) 0 x^2)) := by
    obtain ⟨K,hK⟩ := bd (by fun_prop) (bc.fderiv_apply ℝ (ee i k))
    --> K : ℝ;  hK : ∀ (x : X), (fderiv ℝ b x) (ee i k) ^ 2 ≤ K
    have ii := ((((T i k).m C).add (N.m K)).m 2).i
    --> ii : Integrable (fun x => 2 * (C * (fderiv ℝ f x) (ee i k) ^ 2 + K * f x ^ 2)) volume
    refine dct (F:=fun t x=>D (ee i k) t x^2) ii (fun t=>Continuous.aestronglyMeasurable (by unfold D;fun_prop)) (by intro x;unfold D;fun_prop) fun t h x=>?_
    --> t : ℝ;  h : |t| ≤ 1;  x : X
    --> ⊢ ‖D (ee i k) t x ^ 2‖ ≤ 2 * (C * (fderiv ℝ f x) (ee i k) ^ 2 + K * f x ^ 2)
    rw [norm_of_nonneg (sq_nonneg _)];refine add_sq_le.trans ?_
    --> ⊢ 2 * ((b (t • x) * (fderiv ℝ f x) (ee i k)) ^ 2 + (f x * (t * (fderiv ℝ b (t • x)) (ee i k))) ^ 2) ≤ …
    simp only [mul_pow];rw [mul_comm K];gcongr
    --> ⊢ b (t • x) ^ 2 ≤ C
    · exact hC _
    --> ⊢ t ^ 2 * (fderiv ℝ b (t • x)) (ee i k) ^ 2 ≤ K
    · exact (mul_le_of_le_one_left (sq_nonneg _) (by simpa using h)).trans (hK _)
  have l := (A N.i).2
  --> l : Filter.Tendsto (fun t => ∫ (x : X), b (t • x) ^ 2 * f x ^ 2) (nhds 0) (nhds (∫ (x : X), b (0 • x) ^ 2 * f x ^ 2))
  have L := (tendsto_finset_sum univ fun i _=>tendsto_finset_sum univ fun k _=>(B i k).2.div_const 2).add (A V.i).2
  --> L : Filter.Tendsto (fun x => ∑ c, ∑ c_1, (∫ (x_1 : X), D (ee c c_1) x x_1 ^ 2) / 2 + ∫ (x_1 : X), b (x • x_1) ^ 2 * (MM.potential x_1 * f x_1 ^ 2)) (nhds 0) (nhds (∑ c, ∑ c_1, (∫ (x : X), D (ee c c_1) 0 x ^ 2) / 2 + ∫ (x : X), b (0 • x) ^ 2 * (MM.potential x * f x ^ 2)))
  have d0 v x:D v 0 x=fderiv ℝ f x v := by simp [D,b0]
  simp only [d0,zero_smul,b0,one_pow,one_mul,N.e,V.e,(T _ _).e,add_sub_cancel] at l L
  --> l : Filter.Tendsto (fun t => ∫ (x : X), b (t • x) ^ 2 * f x ^ 2) (nhds 0) (nhds n)
  --> L : Filter.Tendsto … (nhds 0) (nhds e)
  obtain ⟨t,t0,h1,h2,h3⟩ := ((l.eventually_const_lt hn).and ((L.eventually_lt (l.const_mul u) he).and (eventually_abs_sub_lt (0:ℝ) one_pos))).exists_gt
  --> t : ℝ;  t0 : 0 < t;  h1 : 0 < ∫ (x : X), b (t • x) ^ 2 * f x ^ 2
  --> h2 : ∑ c, ∑ c_1, (∫ (x : X), D (ee c c_1) t x ^ 2) / 2 + ∫ (x : X), b (t • x) ^ 2 * (MM.potential x * f x ^ 2) < u * ∫ (x : X), b (t • x) ^ 2 * f x ^ 2
  --> h3 : |t - 0| < 1
  have ht:|t| ≤ 1 := by simpa using h3.le
  obtain ⟨a,ha⟩:∃a:ℝ,a^2=(∫x,b (t•x)^2*f x^2)⁻¹ := ⟨_,sq_sqrt (inv_pos.2 h1).le⟩
  have d x v:fderiv ℝ (fun x=>a*(b (t•x)*f x)) x v=a*D v t x := by
    have h:HasFDerivAt (fun x=>a*(b (t•x)*f x)) _ x := (((bs.differentiable (by simp) (t•x)).hasFDerivAt.comp x ((hasFDerivAt_id (𝕜:=ℝ) x).const_smul t)).mul (s.differentiable (by simp) x).hasFDerivAt).const_mul a
    --> h : HasFDerivAt (fun x => a * (b (t • x) * f x)) (a • ((b ∘ HSMul.hSMul t) x • fderiv ℝ f x + f x • fderiv ℝ b (t • x) ∘SL (t • ContinuousLinearMap.id ℝ X))) x
    rw [h.fderiv];/-> ⊢ (a • ((b ∘ HSMul.hSMul t) x • fderiv ℝ f x + f x • fderiv ℝ b (t • x) ∘SL (t • ContinuousLinearMap.id ℝ X))) v = a * D v t x -/ simp [D,mul_add]
  have cs:HasCompactSupport (fun x:X=>a*(b (t•x)*f x)) := by
    have q := bc.comp_smul t0.ne'
    --> q : HasCompactSupport fun x => b (t • x)
    exact q.mono fun x k e=>k (by simp [e])
  refine ⟨fun x=>a*(b (t•x)*f x),⟨by fun_prop,cs,fun i j n k x=>?_,?_⟩,?_⟩
  --> N : I (fun x => f x ^ 2) n✝;  hn : 0 < n✝;  he : e < u * n✝
  --> l : Filter.Tendsto (fun t => ∫ (x : X), b (t • x) ^ 2 * f x ^ 2) (nhds 0) (nhds n✝);  i j : Fin 8
  --> n : i ≠ j;  k : ↑i < 4 ↔ ↑j < 4;  x : Fin 8 → Space
  --> ⊢ (fun x => a * (b (t • x) * f x)) (x ∘ ⇑(Equiv.swap i j)) = -(fun x => a * (b (t • x) * f x)) x
  · show a*(b ((t•x)∘Equiv.swap i j)*_)=_
    --> ⊢ a * (b ((t • x) ∘ ⇑(Equiv.swap i j)) * f (x ∘ ⇑(Equiv.swap i j))) = -(fun x => a * (b (t • x) * f x)) x
    rw [bp,p i j n k];/-> ⊢ a * (b (t • x) * -f x) = -(fun x => a * (b (t • x) * f x)) x -/ ring
  --> ⊢ ∫ (x : Fin 8 → Space), (fun x => a * (b (t • x) * f x)) x ^ 2 = 1
  · simp only [mul_pow];/-> ⊢ ∫ (x : Fin 8 → Space), a ^ 2 * (b (t • x) ^ 2 * f x ^ 2) = 1 -/ rw [integral_const_mul,ha,inv_mul_cancel₀ h1.ne']
  --> ⊢ (MM.energy fun x => a * (b (t • x) * f x)) < u
  · rw [en (f:=fun x=>a*(b (t•x)*f x)) (fun i k=>((I.mk ((B i k).1 t ht) rfl).m (a^2)).c (fun x=>by rw [d,mul_pow]) rfl) (((I.mk ((A V.i).1 t ht) rfl).m (a^2)).c (fun x=>by ring) rfl)]
    --> ⊢ ∑ i, ∑ k, (a ^ 2 * ∫ (x : X), D (ee i k) t x ^ 2) / 2 + a ^ 2 * ∫ (x : X), b (t • x) ^ 2 * (MM.potential x * f x ^ 2) < u
    simp only [mul_div_assoc,←mul_sum,←mul_add]
    --> ⊢ a ^ 2 * (∑ i, ∑ i_1, (∫ (x : X), D (ee i i_1) t x ^ 2) / 2 + …) < u
    rwa [ha,inv_mul_lt_iff₀' h1]
lemma dm (x:ℝ):HasDerivAt (fun x:ℝ=>max x 0^2) (2*max x 0) x := …  -- left out, as it's much like another proof
lemma Rad.df (F:Rad) (s):HasDerivAt F.f (F.d s) s :=
  hdc (((dm _).comp s ((hasDerivAt_id' s).const_sub F.r)).mul (F.h s)) (fun _=>rfl) (by simp [Rad.d];/-> ⊢ -(2 * max (F.r - s) 0 * F.p s) + max (F.r - s) 0 ^ 2 * F.q s = max (F.r - s) 0 ^ 2 * F.q s - 2 * max (F.r - s) 0 * F.p s -/ ring)
@[fun_prop] lemma Rad.cf (F:Rad):Continuous F.f := continuous_iff_continuousAt.2 fun s=>(F.df s).continuousAt
@[fun_prop] lemma Rad.cd (F:Rad):Continuous F.d := by
  have := continuous_iff_continuousAt.2 fun s=>(F.h s).continuousAt
  --> this : Continuous F.p
  have := F.c
  --> this : Continuous F.q
  unfold Rad.d;/-> ⊢ Continuous fun s => max (F.r - s) 0 ^ 2 * F.q s - 2 * max (F.r - s) 0 * F.p s -/ fun_prop
def ss (e:ℝ) (A x:Space) := √(‖x-A‖^2+e^2)
lemma sge (e A x):‖x-A‖ ≤ ss e A x := le_sqrt_of_sq_le (by nlinarith)
lemma spos {e:ℝ} (h:0<e) (A x):0<ss e A x := by unfold ss;positivity
lemma field (F:Rad) {e:ℝ} (h:0<e) (A:Space):∃f d:Fin 3→Space→ℝ,(∀k,Continuous (f k))∧(∀k,Continuous (d k))∧(∀k x,HasDerivAt (fun t:ℝ=>f k (x+t•EuclideanSpace.single k 1)) (d k x) 0)∧(∀x,F.L (ss e A x) ≤ ∑k,(d k x-f k x^2)/2)∧∀k x,f k x=0∨ss e A x<F.r := by
  have p := spos h A
  --> p : ∀ (x : Space), 0 < ss e A x
  have n x := (p x).ne'
  --> n : ∀ (x : Space), ss e A x ≠ 0
  have c:Continuous (ss e A) := by unfold ss;/-> ⊢ Continuous fun x => √(‖x - A‖ ^ 2 + e ^ 2) -/ fun_prop
  refine ⟨fun k x=>F.f (ss e A x)/ss e A x*(x k-A k),fun k x=>F.f (ss e A x)/ss e A x+(F.d (ss e A x)-F.f (ss e A x)/ss e A x)*((x k-A k)/ss e A x)^2,fun k=>by fun_prop (disch:=exact n),fun k=>by fun_prop (disch:=exact n),fun k x=>?_,fun x=>?_,fun k x=>?_⟩
  --> k : Fin 3;  x : Space
  --> ⊢ HasDerivAt (fun t => (fun k x => F.f (ss e A x) / ss e A x * (x.ofLp k - A.ofLp k)) k (x + t • EuclideanSpace.single k 1)) ((fun k x => F.f (ss e A x) / ss e A x + (F.d (ss e A x) - F.f (ss e A x) / ss e A x) * ((x.ofLp k - A.ofLp k) / ss e A x) ^ 2) k x) 0
  · have d:HasDerivAt (fun t:ℝ=>ss e A (x+t•EuclideanSpace.single k 1)) ((x k-A k)/ss e A x) 0 := hdc (((dn x A k).add_const (e^2)).sqrt (by positivity)) (fun _=>rfl) (by simp [ss];/-> ⊢ 2 * (x.ofLp k - A.ofLp k) / (2 * √(‖x - A‖ ^ 2 + e ^ 2)) = (x.ofLp k - A.ofLp k) / √(‖x - A‖ ^ 2 + e ^ 2) -/ field_simp)
    have := n x
    --> this : ss e A x ≠ 0
    exact hdc ((((F.df _).comp 0 d).fun_div d (n _)).fun_mul (((hasDerivAt_id' 0).const_add (x k)).sub_const (A k))) (fun t=>by simp) (by simp;field_simp;/-> ⊢ (x.ofLp k - A.ofLp k) ^ 2 * (F.d (ss e A x) * ss e A x - F.f (ss e A x)) + ss e A x ^ 2 * F.f (ss e A x) = ss e A x ^ 2 * F.f (ss e A x) + (x.ofLp k - A.ofLp k) ^ 2 * (F.d (ss e A x) * ss e A x - F.f (ss e A x)) -/ ring)
  --> x : Space
  --> ⊢ F.L (ss e A x) ≤ ∑ k, ((fun k x => F.f (ss e A x) / ss e A x + (F.d (ss e A x) - F.f (ss e A x) / ss e A x) * ((x.ofLp k - A.ofLp k) / ss e A x) ^ 2) k x - (fun k x => F.f (ss e A x) / ss e A x * (x.ofLp k - A.ofLp k)) k x ^ 2) / 2
  · have q:∑k,((x k-A k)/ss e A x)^2 ≤ 1 := by
      simp only [div_pow,←sum_div,←PiLp.sub_apply,←ns]
      --> ⊢ ‖x - A‖ ^ 2 / ss e A x ^ 2 ≤ 1
      exact div_le_one_of_le₀ (by gcongr;exact sge _ _ _) (sq_nonneg _)
    have p := p x
    --> p : 0 < ss e A x
    dsimp only;generalize ss e A x=s at p q ⊢
    --> s : ℝ;  p : 0 < s;  q : ∑ k, ((x.ofLp k - A.ofLp k) / s) ^ 2 ≤ 1
    --> ⊢ F.L s ≤ ∑ k, (F.f s / s + (F.d s - F.f s / s) * ((x.ofLp k - A.ofLp k) / s) ^ 2 - (F.f s / s * (x.ofLp k - A.ofLp k)) ^ 2) / 2
    have m:F.d s ≤ F.f s/s := by
      rw [le_div_iff₀ p,Rad.f,Rad.d]
      --> ⊢ (max (F.r - s) 0 ^ 2 * F.q s - 2 * max (F.r - s) 0 * F.p s) * s ≤ max (F.r - s) 0 ^ 2 * F.p s
      rcases le_total (F.r-s) 0 with k|k
      --> k : F.r - s ≤ 0
      · simp [max_eq_right k]
      --> k : 0 ≤ F.r - s
      · rw [max_eq_left k];/-> ⊢ ((F.r - s) ^ 2 * F.q s - 2 * (F.r - s) * F.p s) * s ≤ (F.r - s) ^ 2 * F.p s -/ nlinarith [mul_nonneg k (F.m s p.le (by linarith))]
    have := mul_nonneg (sub_nonneg.2 m) (sub_nonneg.2 q)
    --> this : 0 ≤ (F.f s / s - F.d s) * (1 - ∑ k, ((x.ofLp k - A.ofLp k) / s) ^ 2)
    simp only [Fin.sum_univ_three,Rad.L] at this ⊢
    --> this : 0 ≤ (F.f s / s - F.d s) * (1 - (((x.ofLp 0 - A.ofLp 0) / s) ^ 2 + ((x.ofLp 1 - A.ofLp 1) / s) ^ 2 + ((x.ofLp 2 - A.ofLp 2) / s) ^ 2))
    --> ⊢ F.d s / 2 + F.f s / s - F.f s ^ 2 / 2 ≤ (F.f s / s + (F.d s - F.f s / s) * ((x.ofLp 0 - A.ofLp 0) / s) ^ 2 - (F.f s / s * (x.ofLp 0 - A.ofLp 0)) ^ 2) / 2 + (F.f s / s + (F.d s - F.f s / s) * ((x.ofLp 1 - A.ofLp 1) / s) ^ 2 - (F.f s / s * (x.ofLp 1 - A.ofLp 1)) ^ 2) / 2 + (F.f s / s + (F.d s - F.f s / s) * ((x.ofLp 2 - A.ofLp 2) / s) ^ 2 - (F.f s / s * (x.ofLp 2 - A.ofLp 2)) ^ 2) / 2
    have r := mul_nonneg (sq_nonneg (F.f s)) (sub_nonneg.2 q)
    --> r : 0 ≤ F.f s ^ 2 * (1 - ∑ k, ((x.ofLp k - A.ofLp k) / s) ^ 2)
    rw [Fin.sum_univ_three] at r
    --> r : 0 ≤ F.f s ^ 2 * (1 - (((x.ofLp 0 - A.ofLp 0) / s) ^ 2 + ((x.ofLp 1 - A.ofLp 1) / s) ^ 2 + ((x.ofLp 2 - A.ofLp 2) / s) ^ 2))
    linear_combination (1/2)*this+(1/2)*r
  --> k : Fin 3;  x : Space
  --> ⊢ (fun k x => F.f (ss e A x) / ss e A x * (x.ofLp k - A.ofLp k)) k x = 0 ∨ ss e A x < F.r
  · exact (le_or_gt F.r (ss e A x)).imp_left fun h=>by simp [Rad.f,h]
lemma ic {f g:X→ℝ} (h:MM.IsState f) (c:Continuous g):Integrable fun x=>g x*f x^2 :=
  (c.mul (h.1.continuous.pow 2)).integrable_of_hasCompactSupport (h.2.1.mono fun x k e=>k (by simp [e]))
lemma ik {f:X→ℝ} (h:MM.IsState f) (v):Integrable fun x=>fderiv ℝ f x v^2 := by
  have := h.1.continuous_fderiv (by simp)
  --> this : Continuous (fderiv ℝ f)
  exact Continuous.integrable_of_hasCompactSupport (by fun_prop) ((h.2.1.fderiv_apply ℝ v).comp_left (g:=fun x:ℝ=>x^2) (by simp))
lemma hardy {f g d:X→ℝ} (h:MM.IsState f) (v:X) (c:Continuous g) (k:Continuous d) (D:∀x,HasLineDerivAt ℝ g (d x) x v):∫x,(d x-g x^2)/2*f x^2 ≤ (∫x,fderiv ℝ f x v^2)/2 := by
  have := h.1.continuous_fderiv (by simp)
  --> this : Continuous (fderiv ℝ f)
  have := h.1.continuous
  --> this : Continuous f
  have i:Integrable fun x=>g x*(2*f x*fderiv ℝ f x v) := Continuous.integrable_of_hasCompactSupport (by fun_prop) (h.2.1.mono fun x k e=>k (by simp [e]))
  have e := integral_bilinear_hasLineDerivAt_right_eq_neg_left_of_integrable (B:=ContinuousLinearMap.mul ℝ ℝ) (f:=g) (f':=d) (g:=fun x=>f x^2) (g':=fun x=>2*f x*fderiv ℝ f x v) (v:=v) (ic h k) i (ic h c) (fun x _=>D x) (fun x _=>hdc (HasDerivAt.pow ((h.1.differentiable (by simp) x).hasFDerivAt.hasLineDerivAt v) 2) (fun _=>rfl) (by simp))
  --> e : ∫ (x : X), ((ContinuousLinearMap.mul ℝ ℝ) (g x)) (2 * f x * (fderiv ℝ f x) v) ∂volume = -∫ (x : X), ((ContinuousLinearMap.mul ℝ ℝ) (d x)) (f x ^ 2) ∂volume
  simp only [ContinuousLinearMap.mul_apply'] at e
  --> e : ∫ (x : X), g x * (2 * f x * (fderiv ℝ f x) v) ∂volume = -∫ (x : X), d x * f x ^ 2 ∂volume
  have q := ((((I.mk i e).add (I.mk (ic h k) rfl)).add (I.mk (ik h v) rfl)).sub ((I.mk (ic (g:=fun x=>(d x-g x^2)/2) h (by fun_prop)) rfl).m 2)).c (g:=fun x=>(fderiv ℝ f x v+g x*f x)^2) (fun x=>by ring) rfl
  --> q : I (fun x => ((fderiv ℝ f x) v + g x * f x) ^ 2) (((-∫ (x : X), d x * f x ^ 2 ∂volume + ∫ (x : X), d x * f x ^ 2) + ∫ (x : X), (fderiv ℝ f x) v ^ 2) - 2 * ∫ (x : X), (d x - g x ^ 2) / 2 * f x ^ 2)
  linarith [(integral_nonneg fun x=>sq_nonneg _).trans_eq q.e]
lemma dom {f W:X→ℝ} (h:MM.IsState f) (i:Integrable fun x:X=>W x*∏j,pr 0 (x j)*pr 0 (x j)):Integrable fun x=>W x*f x^2 := by
  have n (x:X):∏j,pr 0 (x j)*pr 0 (x j)≠0 := by unfold pr G;/-> ⊢ ∏ j, rexp (-w 0 * ‖x j - Z (z 0)‖ ^ 2) * rexp (-w 0 * ‖x j - Z (z 0)‖ ^ 2) ≠ 0 -/ positivity
  have := (prs 0).continuous
  --> this : Continuous (pr 0)
  have c:Continuous fun x:X=>f x^2/∏j,pr 0 (x j)*pr 0 (x j) := (h.1.continuous.pow 2).div (by fun_prop) n
  obtain ⟨C,k⟩ := c.bounded_above_of_compact_support (h.2.1.mono fun x k e=>k (by simp [e]))
  --> C : ℝ;  k : ∀ (x : X), ‖f x ^ 2 / ∏ j, pr 0 (x j) * pr 0 (x j)‖ ≤ C
  exact (i.mul_bdd c.aestronglyMeasurable (.of_forall k)).congr (.of_forall fun x=>by dsimp only;/-> x : X  ⊢ (W x * ∏ j, pr 0 (x j) * pr 0 (x j)) * (f x ^ 2 / ∏ j, pr 0 (x j) * pr 0 (x j)) = W x * f x ^ 2 -/ rw [mul_assoc,mul_div_cancel₀ _ (n x)])
def ev (s:ℝ):List ℚ→ℝ | []=>0 | a::l=>a+s*ev s l
def ad:List ℚ→List ℚ→List ℚ | [],l=>l | a::l,[]=>a::l | a::l,b::m=>(a+b)::ad l m
lemma ead (s l m):ev s (ad l m)=ev s l+ev s m := by
  induction l generalizing m with
  --> ⊢ ev s (ad [] m) = ev s [] + ev s m
  | nil => simp [ad,ev]
  --> a : ℚ;  h : ∀ (m : List ℚ), ev s (ad l m) = ev s l + ev s m
  --> ⊢ ev s (ad (a :: l) m) = ev s (a :: l) + ev s m
  | cons a l h => cases m <;> simp [ad,ev,h];/-> ⊢ ↑a + ↑head✝ + s * (ev s l + ev s tail✝) = ↑a + s * ev s l + (↑head✝ + s * ev s tail✝) -/ ring
def sc (a:ℚ) (l:List ℚ) := l.map (a*·)
lemma esc (s a l):ev s (sc a l)=a*ev s l := by
  unfold sc;induction l <;> simp [ev, *];/-> tail_ih✝ : ev s (List.map (fun x => a * x) tail✝) = ↑a * ev s tail✝  ⊢ ↑a * ↑head✝ + s * (↑a * ev s tail✝) = ↑a * (↑head✝ + s * ev s tail✝) -/ ring
def li (a b:ℚ) (l:List ℚ) := ad (sc a l) (0::sc b l)
def bn (a b:ℚ):List ℚ→List ℚ×List ℚ | []=>([],[1]) | c::l=>(ad (sc c (bn a b l).2) (li (-a) 1 (bn a b l).1),li b (-1) (bn a b l).2)
lemma bern (s:ℝ) (a b:ℚ) (l m:List ℚ) (h:(∀c∈l,0 ≤ c)∧(bn a b l).1=m) (u:a ≤ s) (v:s ≤ b):0 ≤ ev s m := by
  obtain ⟨h,rfl⟩ := h
  --> h : ∀ c ∈ l, 0 ≤ c  ⊢ 0 ≤ ev s (bn a b l).1
  suffices 0 ≤ ev s (bn a b l).1∧0 ≤ ev s (bn a b l).2 from this.1
  induction l with
  --> h : ∀ c ∈ [], 0 ≤ c  ⊢ 0 ≤ ev s (bn a b []).1 ∧ 0 ≤ ev s (bn a b []).2
  | nil => simp [bn,ev]
  | cons c l ih =>
    --> c : ℚ;  ih : (∀ c ∈ l, 0 ≤ c) → 0 ≤ ev s (bn a b l).1 ∧ 0 ≤ ev s (bn a b l).2
    --> h : ∀ c_1 ∈ c :: l, 0 ≤ c_1  ⊢ 0 ≤ ev s (bn a b (c :: l)).1 ∧ 0 ≤ ev s (bn a b (c :: l)).2
    obtain ⟨x,y⟩ := ih fun c k=>h c (by simp [k])
    --> x : 0 ≤ ev s (bn a b l).1;  y : 0 ≤ ev s (bn a b l).2
    have z:(0:ℝ) ≤ c := by exact_mod_cast h c (by simp)
    simp only [bn,li,ead,esc,ev];push_cast;/-> ⊢ 0 ≤ ↑c * ev s (bn a b l).2 + (-↑a * ev s (bn a b l).1 + (0 + s * (1 * ev s (bn a b l).1))) ∧ 0 ≤ ↑b * ev s (bn a b l).2 + (0 + s * (-1 * ev s (bn a b l).2)) -/ constructor <;> nlinarith [mul_nonneg z y]
set_option maxHeartbeats 1000000
macro "pw%" a:term "," n:term : term => `(@HPow.hPow ℝ ℕ ℝ _ $a $n)
def gg (s:ℝ):ℝ := 2*(33/50)*((s+(1089:ℝ)/(2500:ℝ))*39/50)/((1185921:ℝ)/(6250000:ℝ)+s*s+((s+(1089:ℝ)/(2500:ℝ))*39/50)^2)
def mm:ℝ := 106/25
def mu:ℝ := -(489403:ℝ)/(100000:ℝ)
def KK:ℝ := (17221:ℝ)/(12500:ℝ)
def aa:ℝ := 33/50
def U (s:ℝ):ℝ := mm*gg s-gg s^2/2-4/s
lemma far (s:ℝ) (h:2 ≤ s): 0 ≤ U s+KK/s := by
  have : U s+KK/s=((725294314882812500000000:ℝ)*(pw% s,4) + (1133042662564312500000000:ℝ)*(pw% s,3) - (4372166075448653212500000:ℝ)*(pw% s,2) - (1124892358055962262910000:ℝ)*s - (745375932192128795038899:ℝ))/(((12500:ℝ))*(s)^1*((25131250000:ℝ)*(pw% s,2) + (8281845000:ℝ)*s + (4768588341:ℝ))^2) := by
    unfold U gg mm KK; field_simp; ring
  rw [this]
  --> ⊢ 0 ≤ (725294314882812500000000 * s ^ 4 + 1133042662564312500000000 * s ^ 3 - 4372166075448653212500000 * s ^ 2 - 1124892358055962262910000 * s - 745375932192128795038899) / (12500 * s ^ 1 * (25131250000 * s ^ 2 + 8281845000 * s + 4768588341) ^ 2)
  refine div_nonneg ?_ (by positivity)
  --> ⊢ 0 ≤ … - 745375932192128795038899
  obtain ⟨t,ht,rfl⟩ := exists_nonneg_add_of_le h
  --> t : ℝ;  ht : 0 ≤ t;  h : 2 ≤ 2 + t
  --> this : U (2 + t) + KK / (2 + t) = (725294314882812500000000 * (2 + t) ^ 4 + 1133042662564312500000000 * (2 + t) ^ 3 - 4372166075448653212500000 * (2 + t) ^ 2 - 1124892358055962262910000 * (2 + t) - 745375932192128795038899) / (12500 * (2 + t) ^ 1 * (25131250000 * (2 + t) ^ 2 + 8281845000 * (2 + t) + 4768588341) ^ 2)
  --> ⊢ 0 ≤ 725294314882812500000000 * (2 + t) ^ 4 + 1133042662564312500000000 * (2 + t) ^ 3 - 4372166075448653212500000 * (2 + t) ^ 2 - 1124892358055962262910000 * (2 + t) - 745375932192128795038899
  clear this
  ring_nf; /-> ⊢ 0 ≤ 185225388540833829141101 + t * 18192373367171174887090000 + t ^ 2 * 19833153457124721787500000 + t ^ 3 * 6935397181626812500000000 + t ^ 4 * 725294314882812500000000 -/ positivity
lemma pB0 (s:ℝ) (h:0 ≤ s) (h':s ≤ 2): 0 ≤ ((231176796687:ℝ)*(pw% s,16)/(26214400000:ℝ) - (44322632451:ℝ)*(pw% s,15)/(409600000:ℝ) + (1967437250253:ℝ)*(pw% s,14)/(3276800000:ℝ) - (1633259556099:ℝ)*(pw% s,13)/(819200000:ℝ) + (3621263397201:ℝ)*(pw% s,12)/(819200000:ℝ) - (708198335181:ℝ)*(pw% s,11)/(102400000:ℝ) + (1611722895549:ℝ)*(pw% s,10)/(204800000:ℝ) - (67775269929:ℝ)*(pw% s,9)/(10240000:ℝ) + (106034101767:ℝ)*(pw% s,8)/(25600000:ℝ) - (24678566321:ℝ)*(pw% s,7)/(12800000:ℝ) + … (the rest is mostly numbers)
lemma pB1 (s:ℝ) (h:0 ≤ s) (h':s ≤ 2): 0 ≤ ((3930005543679:ℝ)*(pw% s,17)/(26214400000:ℝ) - (26160839765217:ℝ)*(pw% s,16)/(13107200000:ℝ) + (39439828422819:ℝ)*(pw% s,15)/(3276800000:ℝ) - (71307951824061:ℝ)*(pw% s,14)/(1638400000:ℝ) + (86274653509989:ℝ)*(pw% s,13)/(819200000:ℝ) - (73827417457899:ℝ)*(pw% s,12)/(409600000:ℝ) + (46056885258279:ℝ)*(pw% s,11)/(204800000:ℝ) - (21283033052841:ℝ)*(pw% s,10)/(102400000:ℝ) + (3665317713063:ℝ)*(pw% s,9)/(25600000:ℝ) - (939667242937:ℝ)*(pw% s,8)/(12800000:ℝ) … (the rest is mostly numbers)
lemma pB2 (s:ℝ) (h:0 ≤ s) (h':s ≤ 2): 0 ≤ (-(864085324961941222534638394329:ℝ)*(pw% s,43)/(8589934592000000000000000000:ℝ) + (87203182474294040834267951484622611:ℝ)*(pw% s,42)/(21474836480000000000000000000000:ℝ) - (2084177765500869760489693686462228217197:ℝ)*(pw% s,41)/(26843545600000000000000000000000000:ℝ) + (62975495896609157761124659921070897188678203:ℝ)*(pw% s,40)/(67108864000000000000000000000000000000:ℝ) - (2707336532278851797673094372873120644130192260429:ℝ)*(pw% … (the rest is mostly numbers)
def fB:Rad := ⟨2,fun s=>((231176796687:ℝ)*(pw% s,16)/(26214400000:ℝ) - (44322632451:ℝ)*(pw% s,15)/(409600000:ℝ) + (1967437250253:ℝ)*(pw% s,14)/(3276800000:ℝ) - (1633259556099:ℝ)*(pw% s,13)/(819200000:ℝ) + (3621263397201:ℝ)*(pw% s,12)/(819200000:ℝ) - (708198335181:ℝ)*(pw% s,11)/(102400000:ℝ) + (1611722895549:ℝ)*(pw% s,10)/(204800000:ℝ) - (67775269929:ℝ)*(pw% s,9)/(10240000:ℝ) + (106034101767:ℝ)*(pw% s,8)/(25600000:ℝ) - (24678566321:ℝ)*(pw% s,7)/(12800000:ℝ) + (8489529799:ℝ)*(pw% s,6)/(12800000:ℝ) - (33155043:ℝ)*(pw% s,5)/(200000:ℝ) + (18441283:ℝ)*(pw% s,4)/(640000:ℝ) - (1669483:ℝ)*(pw% s,3)/(800000:ℝ) + (149493:ℝ)*(pw% s,2)/(800000:ℝ) + (3991:ℝ)*s/(5000:ℝ) + (4001:ℝ)/(4000:ℝ)),fun s=>((231176796687:ℝ)*(pw% s,15)/(1638400000:ℝ) - (132967897353:ℝ)*(pw% s,14)/(81920000:ℝ) + (13772060751771:ℝ)*(pw% s,13)/(1638400000:ℝ) - (21232374229287:ℝ)*(pw% s,12)/(819200000:ℝ) + (10863790191603:ℝ)*(pw% s,11)/(204800000:ℝ) - (7790181686991:ℝ)*(pw% s,10)/(102400000:ℝ) + (1611722895549:ℝ)*(pw% s,9)/(20480000:ℝ) - (609977429361:ℝ)*(pw% s,8)/(10240000:ℝ) + (106034101767:ℝ)*(pw% s,7)/(3200000:ℝ) - (172749964247:ℝ)*(pw% s,6)/(12800000:ℝ) + (25468589397:ℝ)*(pw% s,5)/(6400000:ℝ) - (33155043:ℝ)*(pw% s,4)/(40000:ℝ) + (18441283:ℝ)*(pw% s,3)/(160000:ℝ) - (5008449:ℝ)*(pw% s,2)/(800000:ℝ) + (149493:ℝ)*s/(400000:ℝ) + (3991:ℝ)/(5000:ℝ)),by fun_prop,by
  intro s
  --> s : ℝ  ⊢ (long)
  have h := (((hasDerivAt_pow 0 s).const_mul ((4001:ℝ)/(4000:ℝ):ℝ)).fun_add (((hasDerivAt_pow 1 s).const_mul ((3991:ℝ)/(5000:ℝ):ℝ)).fun_add (((hasDerivAt_pow 2 s).const_mul ((149493:ℝ)/(800000:ℝ):ℝ)).fun_add (((hasDerivAt_pow 3 s).const_mul (-(1669483:ℝ)/(800000:ℝ):ℝ)).fun_add (((hasDerivAt_pow 4 s).const_mul ((18441283:ℝ)/(640000:ℝ):ℝ)).fun_add (((hasDerivAt_pow 5 s).const_mul (-(33155043:ℝ)/(200000:ℝ):ℝ)).fun_add (((hasDerivAt_pow 6 s).const_mul ((8489529799:ℝ)/(12800000:ℝ):ℝ)).fun_add (((hasDerivAt_pow 7 s).const_mul (-(24678566321:ℝ)/(12800000:ℝ):ℝ)).fun_add (((hasDerivAt_pow 8 s).const_mul ((106034101767:ℝ)/(25600000:ℝ):ℝ)).fun_add (((hasDerivAt_pow 9 s).const_mul (-(67775269929:ℝ)/(10240000:ℝ):ℝ)).fun_add (((hasDerivAt_pow 10 s).const_mul ((1611722895549:ℝ)/(204800000:ℝ):ℝ)).fun_add (((hasDerivAt_pow 11 s).const_mul (-(708198335181:ℝ)/(102400000:ℝ):ℝ)).fun_add (((hasDerivAt_pow 12 s).const_mul ((3621263397201:ℝ)/(819200000:ℝ):ℝ)).fun_add (((hasDerivAt_pow 13 s).const_mul (-(1633259556099:ℝ)/(819200000:ℝ):ℝ)).fun_add (((hasDerivAt_pow 14 s).const_mul ((1967437250253:ℝ)/(3276800000:ℝ):ℝ)).fun_add (((hasDerivAt_pow 15 s).const_mul (-(44322632451:ℝ)/(409600000:ℝ):ℝ)).fun_add (((hasDerivAt_pow 16 s).const_mul ((231176796687:ℝ)/(26214400000:ℝ):ℝ)).fun_add (hasDerivAt_const s (0:ℝ)))))))))))))))))))
  exact hdc h (fun x=>by ring) (by norm_num <;> ring),pB0,fun s h k=>(pB1 s h k).trans_eq (by ring)⟩
lemma inB (s:ℝ) (h:0<s) (k:s ≤ 2): mu ≤ fB.L s+U s-(3)/(5.92-s)-1/(2.566-s) := by
  have u:0<5.92-s := by linarith
  have v:0<2.566-s := by linarith
  apply clr u v (show 0<(s*((pw% s,2) + (39*s/50 + (42471:ℝ)/(125000:ℝ))^2 + (1185921:ℝ)/(6250000:ℝ))^2) by positivity)
  --> ⊢ 0 ≤ s * (s ^ 2 + (39 * s / 50 + 42471 / 125000) ^ 2 + 1185921 / 6250000) ^ 2 * ((fB.L s + U s - mu) * (5.92 - s) * (2.566 - s) - 3 * (2.566 - s) - 1 * (5.92 - s))
  refine (pB2 s h.le k).trans_eq ?_
  simp only [Rad.L,Rad.f,Rad.d,fB,max_eq_left (sub_nonneg.2 k),U,gg,mm,mu]
  field_simp
  ring
lemma pL0 (s:ℝ) (h:0 ≤ s) (h':s ≤ 2): 0 ≤ ((18359180457:ℝ)*(pw% s,16)/(1310720000:ℝ) - (140597818293:ℝ)*(pw% s,15)/(819200000:ℝ) + (623739930039:ℝ)*(pw% s,14)/(655360000:ℝ) - (517937778849:ℝ)*(pw% s,13)/(163840000:ℝ) + (1149610777251:ℝ)*(pw% s,12)/(163840000:ℝ) - (563050971441:ℝ)*(pw% s,11)/(51200000:ℝ) + (513679236687:ℝ)*(pw% s,10)/(40960000:ℝ) - (541182977109:ℝ)*(pw% s,9)/(51200000:ℝ) + (339085422783:ℝ)*(pw% s,8)/(51200000:ℝ) - (19703732179:ℝ)*(pw% s,7)/(6400000:ℝ) + (13468824787:ℝ)*(pw% … (the rest is mostly numbers)
lemma pL1 (s:ℝ) (h:0 ≤ s) (h':s ≤ 2): 0 ≤ ((312106067769:ℝ)*(pw% s,17)/(1310720000:ℝ) - (10375198905027:ℝ)*(pw% s,16)/(3276800000:ℝ) + (62527450401741:ℝ)*(pw% s,15)/(3276800000:ℝ) - (22610876898279:ℝ)*(pw% s,14)/(327680000:ℝ) + (27375446796639:ℝ)*(pw% s,13)/(163840000:ℝ) - (117281486007141:ℝ)*(pw% s,12)/(409600000:ℝ) + (14659287146613:ℝ)*(pw% s,11)/(40960000:ℝ) - (6787845038619:ℝ)*(pw% s,10)/(20480000:ℝ) + (11710696438791:ℝ)*(pw% s,9)/(51200000:ℝ) - (3004117389209:ℝ)*(pw% s,8)/(25600000:ℝ) + … (the rest is mostly numbers)
lemma pL2 (s:ℝ) (h:0 ≤ s) (h':s ≤ 2): 0 ≤ (-(337059507052690728849:ℝ)*(pw% s,39)/(3435973836800000000:ℝ) + (7906094806153986555136947:ℝ)*(pw% s,38)/(1717986918400000000000:ℝ) - (1079227926261531880679773269:ℝ)*(pw% s,37)/(10737418240000000000000:ℝ) + (73461257200012407402435504651:ℝ)*(pw% s,36)/(53687091200000000000000:ℝ) - (879257884410236588511209111829:ℝ)*(pw% s,35)/(67108864000000000000000:ℝ) + (25318154904232219332466496030523:ℝ)*(pw% s,34)/(268435456000000000000000:ℝ) - … (the rest is mostly numbers)
def fL:Rad := ⟨2,fun s=>((18359180457:ℝ)*(pw% s,16)/(1310720000:ℝ) - (140597818293:ℝ)*(pw% s,15)/(819200000:ℝ) + (623739930039:ℝ)*(pw% s,14)/(655360000:ℝ) - (517937778849:ℝ)*(pw% s,13)/(163840000:ℝ) + (1149610777251:ℝ)*(pw% s,12)/(163840000:ℝ) - (563050971441:ℝ)*(pw% s,11)/(51200000:ℝ) + (513679236687:ℝ)*(pw% s,10)/(40960000:ℝ) - (541182977109:ℝ)*(pw% s,9)/(51200000:ℝ) + (339085422783:ℝ)*(pw% s,8)/(51200000:ℝ) - (19703732179:ℝ)*(pw% s,7)/(6400000:ℝ) + (13468824787:ℝ)*(pw% s,6)/(12800000:ℝ) - (831293511:ℝ)*(pw% s,5)/(3200000:ℝ) + (145298453:ℝ)*(pw% s,4)/(3200000:ℝ) - (494993:ℝ)*(pw% s,3)/(100000:ℝ) + (758721:ℝ)*(pw% s,2)/(800000:ℝ) + (145189:ℝ)*s/(200000:ℝ) + (150067:ℝ)/(200000:ℝ)),fun s=>((18359180457:ℝ)*(pw% s,15)/(81920000:ℝ) - (421793454879:ℝ)*(pw% s,14)/(163840000:ℝ) + (4366179510273:ℝ)*(pw% s,13)/(327680000:ℝ) - (6733191125037:ℝ)*(pw% s,12)/(163840000:ℝ) + (3448832331753:ℝ)*(pw% s,11)/(40960000:ℝ) - (6193560685851:ℝ)*(pw% s,10)/(51200000:ℝ) + (513679236687:ℝ)*(pw% s,9)/(4096000:ℝ) - (4870646793981:ℝ)*(pw% s,8)/(51200000:ℝ) + (339085422783:ℝ)*(pw% s,7)/(6400000:ℝ) - (137926125253:ℝ)*(pw% s,6)/(6400000:ℝ) + (40406474361:ℝ)*(pw% s,5)/(6400000:ℝ) - (831293511:ℝ)*(pw% s,4)/(640000:ℝ) + (145298453:ℝ)*(pw% s,3)/(800000:ℝ) - (1484979:ℝ)*(pw% s,2)/(100000:ℝ) + (758721:ℝ)*s/(400000:ℝ) + (145189:ℝ)/(200000:ℝ)),by fun_prop,by
  intro s
  have h := (((hasDerivAt_pow 0 s).const_mul ((150067:ℝ)/(200000:ℝ):ℝ)).fun_add (((hasDerivAt_pow 1 s).const_mul ((145189:ℝ)/(200000:ℝ):ℝ)).fun_add (((hasDerivAt_pow 2 s).const_mul ((758721:ℝ)/(800000:ℝ):ℝ)).fun_add (((hasDerivAt_pow 3 s).const_mul (-(494993:ℝ)/(100000:ℝ):ℝ)).fun_add (((hasDerivAt_pow 4 s).const_mul ((145298453:ℝ)/(3200000:ℝ):ℝ)).fun_add (((hasDerivAt_pow 5 s).const_mul (-(831293511:ℝ)/(3200000:ℝ):ℝ)).fun_add (((hasDerivAt_pow 6 s).const_mul ((13468824787:ℝ)/(12800000:ℝ):ℝ)).fun_add (((hasDerivAt_pow 7 s).const_mul (-(19703732179:ℝ)/(6400000:ℝ):ℝ)).fun_add (((hasDerivAt_pow 8 s).const_mul ((339085422783:ℝ)/(51200000:ℝ):ℝ)).fun_add (((hasDerivAt_pow 9 s).const_mul (-(541182977109:ℝ)/(51200000:ℝ):ℝ)).fun_add (((hasDerivAt_pow 10 s).const_mul ((513679236687:ℝ)/(40960000:ℝ):ℝ)).fun_add (((hasDerivAt_pow 11 s).const_mul (-(563050971441:ℝ)/(51200000:ℝ):ℝ)).fun_add (((hasDerivAt_pow 12 s).const_mul ((1149610777251:ℝ)/(163840000:ℝ):ℝ)).fun_add (((hasDerivAt_pow 13 s).const_mul (-(517937778849:ℝ)/(163840000:ℝ):ℝ)).fun_add (((hasDerivAt_pow 14 s).const_mul ((623739930039:ℝ)/(655360000:ℝ):ℝ)).fun_add (((hasDerivAt_pow 15 s).const_mul (-(140597818293:ℝ)/(819200000:ℝ):ℝ)).fun_add (((hasDerivAt_pow 16 s).const_mul ((18359180457:ℝ)/(1310720000:ℝ):ℝ)).fun_add (hasDerivAt_const s (0:ℝ)))))))))))))))))))
  exact hdc h (fun x=>by ring) (by norm_num <;> ring),pL0,fun s h k=>(pL1 s h k).trans_eq (by ring)⟩
lemma inL (s:ℝ) (h:0<s) (k:s ≤ 2): mu ≤ fL.L s+-(3/s)-((17221:ℝ)/(12500:ℝ))/(5.92-s)-1/(8.486-s) := by
  have u:0<5.92-s := by linarith
  have v:0<8.486-s := by linarith
  apply clr u v (show 0<(s) by positivity)
  --> ⊢ 0 ≤ s * ((fL.L s + -(3 / s) - mu) * (5.92 - s) * (8.486 - s) - 17221 / 12500 * (8.486 - s) - 1 * (5.92 - s))
  refine (pL2 s h.le k).trans_eq ?_
  simp only [Rad.L,Rad.f,Rad.d,fL,max_eq_left (sub_nonneg.2 k),U,gg,mm,mu]
  field_simp
  ring
lemma pH0 (s:ℝ) (h:0 ≤ s) (h':s ≤ 1/2): 0 ≤ ((132183048:ℝ)*(pw% s,6)/(3125:ℝ) - (156647512:ℝ)*(pw% s,5)/(3125:ℝ) + (75938358:ℝ)*(pw% s,4)/(3125:ℝ) - (18523044:ℝ)*(pw% s,3)/(3125:ℝ) + (4968623:ℝ)*(pw% s,2)/(6250:ℝ) - (269151:ℝ)*s/(6250:ℝ) + (136893:ℝ)/(25000:ℝ)) := by
  rcases le_total s (1/4) with hh|hh
  --> hh : s ≤ 1 / 4
  · skip
    exact (bern s (0) (1/4) [(70089216:ℚ)/(3125:ℚ), (282729984:ℚ)/(3125:ℚ), (998295424:ℚ)/(3125:ℚ), (276438272:ℚ)/625, (1147776864:ℚ)/(3125:ℚ), (522456672:ℚ)/(3125:ℚ), (20679912:ℚ)/625] [(136893:ℚ)/(25000:ℚ), -(269151:ℚ)/(6250:ℚ), (4968623:ℚ)/(6250:ℚ), -(18523044:ℚ)/(3125:ℚ), (75938358:ℚ)/(3125:ℚ), -(156647512:ℚ)/(3125:ℚ), (132183048:ℚ)/(3125:ℚ)] (by decide +kernel) (by push_cast;linarith) (by push_cast;linarith)).trans_eq (by simp only [ev];push_cast;/-> ⊢ 136893 / 25000 + s * (-269151 / 6250 + s * (4968623 / 6250 + s * (-18523044 / 3125 + s * (75938358 / 3125 + s * (-156647512 / 3125 + s * (132183048 / 3125 + s * 0)))))) = … -/ ring1)
  --> hh : 1 / 4 ≤ s
  exact (bern s (1/4) (1/2) [(20679912:ℚ)/625, (718338048:ℚ)/(3125:ℚ), (2127183744:ℚ)/(3125:ℚ), (3445686272:ℚ)/(3125:ℚ), (654230528:ℚ)/625, (76367872:ℚ)/125, (703668224:ℚ)/(3125:ℚ)] [(136893:ℚ)/(25000:ℚ), -(269151:ℚ)/(6250:ℚ), (4968623:ℚ)/(6250:ℚ), -(18523044:ℚ)/(3125:ℚ), (75938358:ℚ)/(3125:ℚ), -(156647512:ℚ)/(3125:ℚ), (132183048:ℚ)/(3125:ℚ)] (by decide +kernel) (by push_cast;linarith) (by push_cast;linarith)).trans_eq (by simp only [ev];push_cast;ring1)
lemma pH1 (s:ℝ) (h:0 ≤ s) (h':s ≤ 1/2): 0 ≤ ((925281336:ℝ)*(pw% s,7)/(3125:ℝ) - (1270342692:ℝ)*(pw% s,6)/(3125:ℝ) + (692986814:ℝ)*(pw% s,5)/(3125:ℝ) - (187999713:ℝ)*(pw% s,4)/(3125:ℝ) + (51951957:ℝ)*(pw% s,3)/(6250:ℝ) - (6045227:ℝ)*(pw% s,2)/(12500:ℝ) + (136893:ℝ)*s/(25000:ℝ) + (136893:ℝ)/(50000:ℝ)) := …  -- left out, as it's much like another proof
lemma pH2 (s:ℝ) (h:0 ≤ s) (h':s ≤ 1/2): 0 ≤ (-(8736179089285152:ℝ)*(pw% s,19)/(9765625:ℝ) + (16841344383890797488:ℝ)*(pw% s,18)/(1220703125:ℝ) - (10765677067389247253618:ℝ)*(pw% s,17)/(152587890625:ℝ) + (5546184080092895591984:ℝ)*(pw% s,16)/(30517578125:ℝ) - (43674145466116055498224:ℝ)*(pw% s,15)/(152587890625:ℝ) + (9306673510207685494148:ℝ)*(pw% s,14)/(30517578125:ℝ) - (71125537137224030180321:ℝ)*(pw% s,13)/(305175781250:ℝ) + (20205158794717375744126:ℝ)*(pw% s,12)/(152587890625:ℝ) - … (the rest is mostly numbers)
def fH:Rad := ⟨1/2,fun s=>((132183048:ℝ)*(pw% s,6)/(3125:ℝ) - (156647512:ℝ)*(pw% s,5)/(3125:ℝ) + (75938358:ℝ)*(pw% s,4)/(3125:ℝ) - (18523044:ℝ)*(pw% s,3)/(3125:ℝ) + (4968623:ℝ)*(pw% s,2)/(6250:ℝ) - (269151:ℝ)*s/(6250:ℝ) + (136893:ℝ)/(25000:ℝ)),fun s=>((793098288:ℝ)*(pw% s,5)/(3125:ℝ) - (156647512:ℝ)*(pw% s,4)/625 + (303753432:ℝ)*(pw% s,3)/(3125:ℝ) - (55569132:ℝ)*(pw% s,2)/(3125:ℝ) + (4968623:ℝ)*s/(3125:ℝ) - (269151:ℝ)/(6250:ℝ)),by fun_prop,by
  --> ⊢ ∀ (s : ℝ), HasDerivAt (fun s => 132183048 * s ^ 6 / 3125 - 156647512 * s ^ 5 / 3125 + 75938358 * s ^ 4 / 3125 - 18523044 * s ^ 3 / 3125 + 4968623 * s ^ 2 / 6250 - 269151 * s / 6250 + 136893 / 25000) (793098288 * s ^ 5 / 3125 - 156647512 * s ^ 4 / 625 + 303753432 * s ^ 3 / 3125 - 55569132 * s ^ 2 / 3125 + 4968623 * s / 3125 - 269151 / 6250) s
  intro s
  --> s : ℝ
  have h := (((hasDerivAt_pow 0 s).const_mul ((136893:ℝ)/(25000:ℝ):ℝ)).fun_add (((hasDerivAt_pow 1 s).const_mul (-(269151:ℝ)/(6250:ℝ):ℝ)).fun_add (((hasDerivAt_pow 2 s).const_mul ((4968623:ℝ)/(6250:ℝ):ℝ)).fun_add (((hasDerivAt_pow 3 s).const_mul (-(18523044:ℝ)/(3125:ℝ):ℝ)).fun_add (((hasDerivAt_pow 4 s).const_mul ((75938358:ℝ)/(3125:ℝ):ℝ)).fun_add (((hasDerivAt_pow 5 s).const_mul (-(156647512:ℝ)/(3125:ℝ):ℝ)).fun_add (((hasDerivAt_pow 6 s).const_mul ((132183048:ℝ)/(3125:ℝ):ℝ)).fun_add (hasDerivAt_const s (0:ℝ)))))))))
  exact hdc h (fun x=>by ring) (by norm_num <;> ring),pH0,fun s h k=>(pH1 s h k).trans_eq (by ring)⟩
lemma inH (s:ℝ) (h:0<s) (k:s ≤ 1/2): mu ≤ fH.L s+-(1/s)-((17221:ℝ)/(12500:ℝ))/(2.566-s)-3/(8.486-s) := by
  have u:0<2.566-s := by linarith
  have v:0<8.486-s := by linarith
  apply clr u v (show 0<(s) by positivity)
  --> ⊢ 0 ≤ s * ((fH.L s + -(1 / s) - mu) * (2.566 - s) * (8.486 - s) - 17221 / 12500 * (8.486 - s) - 3 * (2.566 - s))
  refine (pH2 s h.le k).trans_eq ?_
  simp only [Rad.L,Rad.f,Rad.d,fH,max_eq_left (sub_nonneg.2 k),U,gg,mm,mu]
  field_simp
  ring
lemma gb {s:ℝ} (h:0<s):gg s^2*(aa^4+s^2) ≤ aa^2 := by
  rw [gg,div_pow,div_mul_eq_mul_div,div_le_iff₀ (by positivity)]
  --> ⊢ (2 * (33 / 50) * ((s + 1089 / 2500) * 39 / 50)) ^ 2 * (aa ^ 4 + s ^ 2) ≤ aa ^ 2 * (1185921 / 6250000 + s * s + ((s + 1089 / 2500) * 39 / 50) ^ 2) ^ 2
  have := sq_nonneg (aa^4+s^2-((s+aa^2)*39/50)^2)
  --> this : 0 ≤ (aa ^ 4 + s ^ 2 - ((s + aa ^ 2) * 39 / 50) ^ 2) ^ 2
  unfold aa at *;/-> this : 0 ≤ ((33 / 50) ^ 4 + s ^ 2 - ((s + (33 / 50) ^ 2) * 39 / 50) ^ 2) ^ 2  ⊢ … * ((33 / 50) ^ 4 + s ^ 2) ≤ (33 / 50) ^ 2 * … -/ linarith
lemma gpair {s t d:ℝ} (h:0<s) (k:0<t) (p:0<d) (l:d ≤ s+t):gg s*gg t ≤ 1/d := by
  refine le_trans ?_ (one_div_le_one_div_of_le p l)
  --> ⊢ gg s * gg t ≤ 1 / (s + t)
  rw [le_div_iff₀ (by positivity)]
  --> ⊢ gg s * gg t * (s + t) ≤ 1
  have a := mul_le_mul (gb h) (gb k) (by positivity) (by positivity)
  --> a : gg s ^ 2 * (aa ^ 4 + s ^ 2) * (gg t ^ 2 * (aa ^ 4 + t ^ 2)) ≤ aa ^ 2 * aa ^ 2
  have b := sq_nonneg (gg s*gg t*(aa^4-s*t))
  --> b : 0 ≤ (gg s * gg t * (aa ^ 4 - s * t)) ^ 2
  apply le_of_sq_le_sq _ zero_le_one
  --> ⊢ (gg s * gg t * (s + t)) ^ 2 ≤ 1 ^ 2
  unfold aa at *;/-> a : gg s ^ 2 * ((33 / 50) ^ 4 + s ^ 2) * (gg t ^ 2 * ((33 / 50) ^ 4 + t ^ 2)) ≤ (33 / 50) ^ 2 * (33 / 50) ^ 2;  b : 0 ≤ (gg s * gg t * ((33 / 50) ^ 4 - s * t)) ^ 2 -/ linarith
lemma Rad.out (F:Rad) {s:ℝ} (h:F.r ≤ s):F.L s=0 := by simp [Rad.L,Rad.f,Rad.d,h]
lemma loc {l b h:ℝ} (pl:0<l) (pb:0<b) (ph:0<h) (x:5.92 ≤ l+b) (y:8.486 ≤ l+h) (z:2.566 ≤ b+h):mu+(3/l+4/b+1/h)-(mm*gg b-gg b^2/2) ≤ fL.L l+fB.L b+fH.L h := by
  have D (c a b:ℝ) (h:0 ≤ c∧0<a∧a ≤ b):c/b ≤ c/a := div_le_div_of_nonneg_left h.1 h.2.1 h.2.2
  have K:0 ≤ KK := by norm_num [KK]
  have u:U b=mm*gg b-gg b^2/2-4/b := rfl
  have oL:2 ≤ l→fL.L l=0 := fL.out
  have oB:2 ≤ b→fB.L b=0 := fB.out
  have oH:1/2 ≤ h→fH.L h=0 := fH.out
  rcases le_total b 2 with B|B
  --> B : b ≤ 2
  · linarith [inB b pb B,oL (by linarith),oH (by linarith),D 3 (5.92-b) l ⟨(by linarith),(by linarith),(by linarith)⟩,D 1 (2.566-b) h ⟨(by linarith),(by linarith),(by linarith)⟩]
  --> B : 2 ≤ b
  have := far b B
  --> this : 0 ≤ U b + KK / b
  have := oB B
  --> this : fB.L b = 0
  rcases le_total l 2 with L|L
  --> L : l ≤ 2
  · have := D KK (5.92-l) b ⟨(by linarith),(by linarith),(by linarith)⟩
    --> this : KK / b ≤ KK / (5.92 - l)
    unfold KK at *
    --> K : 0 ≤ 17221 / 12500;  this✝¹ : 0 ≤ U b + 17221 / 12500 / b
    --> this : 17221 / 12500 / b ≤ 17221 / 12500 / (5.92 - l)
    linarith [inL l pl L,oH (by linarith),D 1 (8.486-l) h ⟨(by linarith),(by linarith),(by linarith)⟩]
  --> L : 2 ≤ l
  rcases le_total h (1/2) with H|H
  --> H : h ≤ 1 / 2
  · have := D KK (2.566-h) b ⟨(by linarith),(by linarith),(by linarith)⟩
    --> this : KK / b ≤ KK / (2.566 - h)
    unfold KK at *
    --> K : 0 ≤ 17221 / 12500;  this✝¹ : 0 ≤ U b + 17221 / 12500 / b
    --> this : 17221 / 12500 / b ≤ 17221 / 12500 / (2.566 - h)
    linarith [inH h ph H,oL L,D 3 (8.486-h) l ⟨(by linarith),(by linarith),(by linarith)⟩]
  --> H : 1 / 2 ≤ h
  have := D KK 2 b ⟨(by linarith),(by linarith),(by linarith)⟩
  --> this : KK / b ≤ KK / 2
  unfold KK mu at *
  --> K : 0 ≤ 17221 / 12500;  this✝¹ : 0 ≤ U b + 17221 / 12500 / b
  --> this : 17221 / 12500 / b ≤ 17221 / 12500 / 2
  --> ⊢ -489403 / 100000 + (3 / l + 4 / b + 1 / h) - (mm * gg b - gg b ^ 2 / 2) ≤ fL.L l + fB.L b + fH.L h
  linarith [oL L,oH H,D 3 2 l ⟨(by linarith),(by linarith),(by linarith)⟩,D 1 (1/2) h ⟨(by linarith),(by linarith),(by linarith)⟩]
def ve (e:ℝ) (x:Space) := 3/ss e (Z 4.021) x+4/ss e (Z (-1.899)) x+1/ss e (Z (-4.465)) x
def ge' (e:ℝ) (x:Space) := gg (ss e (Z (-1.899)) x)
lemma single {f:X→ℝ} (h:MM.IsState f) {e:ℝ} (p:0<e) (i:Fin 8):∃(W:X→ℝ) (a:ℝ),I (fun x=>W x*f x^2) a∧a ≤ ∑k,(∫x,fderiv ℝ f x (ee i k)^2)/2∧∀x,mu+ve e (x i)-(mm*ge' e (x i)-ge' e (x i)^2/2) ≤ W x := by
  obtain ⟨a,A,a1,a2,a3,a4,a5⟩ := field fL p (Z 4.021)
  --> a A : Fin 3 → Space → ℝ;  a1 : ∀ (k : Fin 3), Continuous (a k);  a2 : ∀ (k : Fin 3), Continuous (A k)
  --> a3 : ∀ (k : Fin 3) (x : Space), HasDerivAt (fun t => a k (x + t • EuclideanSpace.single k 1)) (A k x) 0
  --> a4 : ∀ (x : Space), fL.L (ss e (Z 4.021) x) ≤ ∑ k, (A k x - a k x ^ 2) / 2
  --> a5 : ∀ (k : Fin 3) (x : Space), a k x = 0 ∨ ss e (Z 4.021) x < fL.r
  obtain ⟨b,B,b1,b2,b3,b4,b5⟩ := field fB p (Z (-1.899))
  --> b B : Fin 3 → Space → ℝ;  b1 : ∀ (k : Fin 3), Continuous (b k);  b2 : ∀ (k : Fin 3), Continuous (B k)
  --> b3 : ∀ (k : Fin 3) (x : Space), HasDerivAt (fun t => b k (x + t • EuclideanSpace.single k 1)) (B k x) 0
  --> b4 : ∀ (x : Space), fB.L (ss e (Z (-1.899)) x) ≤ ∑ k, (B k x - b k x ^ 2) / 2
  --> b5 : ∀ (k : Fin 3) (x : Space), b k x = 0 ∨ ss e (Z (-1.899)) x < fB.r
  obtain ⟨c,C,c1,c2,c3,c4,c5⟩ := field fH p (Z (-4.465))
  --> c C : Fin 3 → Space → ℝ;  c1 : ∀ (k : Fin 3), Continuous (c k);  c2 : ∀ (k : Fin 3), Continuous (C k)
  --> c3 : ∀ (k : Fin 3) (x : Space), HasDerivAt (fun t => c k (x + t • EuclideanSpace.single k 1)) (C k x) 0
  --> c4 : ∀ (x : Space), fH.L (ss e (Z (-4.465)) x) ≤ ∑ k, (C k x - c k x ^ 2) / 2
  --> c5 : ∀ (k : Fin 3) (x : Space), c k x = 0 ∨ ss e (Z (-4.465)) x < fH.r
  let W k (x:X) := (A k (x i)+B k (x i)+C k (x i)-(a k (x i)+b k (x i)+c k (x i))^2)/2
  refine ⟨fun x=>∑k,W k x,_,(Is univ fun k _=>I.mk (ic (g:=W k) h (by unfold W;fun_prop)) rfl).c (fun x=>by rw [sum_mul]) rfl,sum_le_sum fun k _=>?_,fun x=>?_⟩
  --> k : Fin 3;  x✝ : k ∈ univ
  --> ⊢ ∫ (x : X), W k x * f x ^ 2 ≤ (∫ (x : X), (fderiv ℝ f x) (ee i k) ^ 2) / 2
  · exact hardy h _ (by fun_prop) (by fun_prop) fun x=>hdc (((a3 k (x i)).add (b3 k (x i))).add (c3 k (x i))) (fun t=>by simp [ee]) rfl
  --> x : X  ⊢ mu + ve e (x i) - (mm * ge' e (x i) - ge' e (x i) ^ 2 / 2) ≤ (fun x => ∑ k, W k x) x
  dsimp only [W];generalize x i=y
  --> y : Space
  --> ⊢ mu + ve e y - (mm * ge' e y - ge' e y ^ 2 / 2) ≤ ∑ k, (A k y + B k y + C k y - (a k y + b k y + c k y) ^ 2) / 2
  have t u v:u-v ≤ ss e (Z u) y+ss e (Z v) y := by
    have := dist_triangle_left (Z u) (Z v) y
    --> this : dist (Z u) (Z v) ≤ dist y (Z u) + dist y (Z v)
    simp only [dist_eq_norm,zn] at this
    --> this : |u - v| ≤ ‖y - Z u‖ + ‖y - Z v‖
    linarith [le_abs_self (u-v),sge e (Z u) y,sge e (Z v) y]
  have t1 := t 4.021 (-1.899)
  --> t1 : 4.021 - -1.899 ≤ ss e (Z 4.021) y + ss e (Z (-1.899)) y
  have t2 := t 4.021 (-4.465)
  --> t2 : 4.021 - -4.465 ≤ ss e (Z 4.021) y + ss e (Z (-4.465)) y
  have t3 := t (-1.899) (-4.465)
  --> t3 : -1.899 - -4.465 ≤ ss e (Z (-1.899)) y + ss e (Z (-4.465)) y
  refine (loc (spos p _ y) (spos p _ y) (spos p _ y) (by linarith) (by linarith) (by linarith)).trans ((add_le_add_three (a4 y) (b4 y) (c4 y)).trans ?_)
  --> ⊢ ∑ k, (A k y - a k y ^ 2) / 2 + ∑ k, (B k y - b k y ^ 2) / 2 + ∑ k, (C k y - c k y ^ 2) / 2 ≤ …
  simp only [←sum_add_distrib];refine sum_le_sum fun k _=>?_
  --> k : Fin 3;  x✝ : k ∈ univ
  --> ⊢ (A k y - a k y ^ 2) / 2 + (B k y - b k y ^ 2) / 2 + (C k y - c k y ^ 2) / 2 ≤ …
  have r1:fL.r=2 := rfl
  have r2:fB.r=2 := rfl
  have r3:fH.r=1/2 := rfl
  rcases a5 k y with u|u <;> rcases b5 k y with v|v <;> rcases c5 k y with w|w <;> (try simp only [u,v,w]) <;> linarith
lemma lower (f:X→ℝ) (h:MM.IsState f):8*mu-mm^2/2+nr ≤ MM.energy f := by
  have A (i:Fin 8):Integrable fun x:X=>vn (x i)*f x^2 := dom h ((one (fun _=>pS 0 0) i (pV 0 0)).c (fun x=>by rw [←mul_prod_erase _ _ (mem_univ i)];exact mul_assoc _ _ _) rfl).i
  have B (i j:Fin 8) (k:j∈Iio i) := I.mk (dom h (two (fun _=>pS 0 0) i j (mem_Iio.1 k).ne ((pR 0 0 0 0).c (fun _=>mul_right_comm _ _ _) rfl)).i) rfl
  --> B : ∀ (i j : Fin 8), j ∈ Iio i → I (fun x => 1 / ‖x i - x j‖ * f x ^ 2) (∫ (x : X), 1 / ‖x i - x j‖ * f x ^ 2)
  have N:I (fun x=>f x^2) 1 := ⟨integrable_of_integral_eq_one h.2.2.2,h.2.2.2⟩
  have V:Integrable fun x=>MM.potential x*f x^2 := (((Is univ fun i _=>(Is _ (B i)).sub (I.mk (A i) rfl)).add (N.m nr)).c (fun x=>by simp only [pot,add_mul,sum_mul,sub_mul]) rfl).i
  have n1 (i:Fin 8) (A:Space):∀ᵐx:X,0<‖x i-A‖ := (Measure.ae_eval_ne (fun _:Fin 8=>(volume:Measure Space)) i A).mono fun x h=>norm_sub_pos_iff.2 h
  have n2:∀ᵐx:X,∀i j,j < i → 0<‖x i-x j‖ := by
    simp only [ae_all_iff];intro i j k
    --> i j : Fin 8;  k : j < i  ⊢ ∀ᵐ (a : X), 0 < ‖a i - a j‖
    let L:X→ₗ[ℝ]Space := (LinearMap.proj i:X→ₗ[ℝ]Space)-(LinearMap.proj j:X→ₗ[ℝ]Space)
    have := Measure.addHaar_submodule volume L.ker (fun e=>by
      --> e : L.ker = ⊤  ⊢ False
      have:ee i 0∈L.ker := by rw [e];/-> ⊢ ee i 0 ∈ ⊤ -/ trivial
      simp [L,ee,k.ne] at this)
    --> this : volume ↑L.ker = 0
    exact (measure_eq_zero_iff_ae_notMem.1 this).mono fun x h=>norm_pos_iff.2 h
  have := h.1.continuous
  --> this : Continuous f
  have m i e:AEStronglyMeasurable fun x:X=>ve e (x i)*f x^2 := Measurable.aestronglyMeasurable (by unfold ve ss;/-> i : Fin 8;  e : ℝ  ⊢ Measurable fun x => (3 / √(‖x i - Z 4.021‖ ^ 2 + e ^ 2) + 4 / √(‖x i - Z (-1.899)‖ ^ 2 + e ^ 2) + 1 / √(‖x i - Z (-4.465)‖ ^ 2 + e ^ 2)) * f x ^ 2 -/ fun_prop)
  have b i e:∀ᵐx:X,‖ve e (x i)*f x^2‖ ≤ vn (x i)*f x^2 := by
    filter_upwards [n1 i (Z 4.021),n1 i (Z (-1.899)),n1 i (Z (-4.465))] with x _ _ _
    --> x : X;  a✝² : 0 < ‖x i - Z 4.021‖;  a✝¹ : 0 < ‖x i - Z (-1.899)‖;  a✝ : 0 < ‖x i - Z (-4.465)‖
    rw [norm_of_nonneg (by unfold ve ss;positivity),ve,vn];/-> ⊢ (3 / ss e (Z 4.021) (x i) + 4 / ss e (Z (-1.899)) (x i) + 1 / ss e (Z (-4.465)) (x i)) * f x ^ 2 ≤ (3 / ‖x i - Z 4.021‖ + 4 / ‖x i - Z (-1.899)‖ + 1 / ‖x i - Z (-4.465)‖) * f x ^ 2 -/ gcongr <;> exact sge _ _ _
  have c i:Continuous fun e=>∫x:X,ve e (x i)*f x^2 := by
    refine continuous_of_dominated (m i) (b i) (A i) ?_
    --> ⊢ ∀ᵐ (a : X), Continuous fun x => ve x (a i) * f a ^ 2
    filter_upwards [n1 i (Z 4.021),n1 i (Z (-1.899)),n1 i (Z (-4.465))] with x _ _ _
    --> x : X;  a✝² : 0 < ‖x i - Z 4.021‖;  a✝¹ : 0 < ‖x i - Z (-1.899)‖;  a✝ : 0 < ‖x i - Z (-4.465)‖
    --> ⊢ Continuous fun x_1 => ve x_1 (x i) * f x ^ 2
    unfold ve ss;/-> ⊢ Continuous fun x_1 => (3 / √(‖x i - Z 4.021‖ ^ 2 + x_1 ^ 2) + 4 / √(‖x i - Z (-1.899)‖ ^ 2 + x_1 ^ 2) + 1 / √(‖x i - Z (-4.465)‖ ^ 2 + x_1 ^ 2)) * f x ^ 2 -/ fun_prop (disch:=intros;positivity)
  have key:Set.Ioi 0⊆{e|8*mu-mm^2/2+nr+∑i,((∫x:X,ve e (x i)*f x^2)-∫x:X,vn (x i)*f x^2) ≤ MM.energy f} := by
    intro e p
    --> e : ℝ;  p : e ∈ Set.Ioi 0
    --> ⊢ e ∈ {e | 8 * mu - mm ^ 2 / 2 + nr + ∑ i, ((∫ (x : X), ve e (x i) * f x ^ 2) - ∫ (x : X), vn (x i) * f x ^ 2) ≤ MM.energy f}
    choose W a w1 w2 w3 using _root_.single h p
    --> W : Fin 8 → X → ℝ;  a : Fin 8 → ℝ;  w1 : ∀ (i : Fin 8), I (fun x => W i x * f x ^ 2) (a i)
    --> w2 : ∀ (i : Fin 8), a i ≤ ∑ k, (∫ (x : X), (fderiv ℝ f x) (ee i k) ^ 2) / 2
    --> w3 : ∀ (i : Fin 8) (x : X), mu + ve e (x i) - (mm * ge' e (x i) - ge' e (x i) ^ 2 / 2) ≤ W i x
    have l := (N.m (8*mu-mm^2/2+nr)).add (Is univ fun i _=>(I.mk ((A i).mono' (m i e) (b i e)) rfl).sub (I.mk (A i) rfl))
    --> l : I (fun x => (8 * mu - mm ^ 2 / 2 + nr) * f x ^ 2 + ∑ i, (ve e (x i) * f x ^ 2 - vn (x i) * f x ^ 2)) ((8 * mu - mm ^ 2 / 2 + nr) * 1 + ∑ i, ((∫ (x : X), ve e (x i) * f x ^ 2) - ∫ (x : X), vn (x i) * f x ^ 2))
    have r := (Is univ fun i _=>w1 i).add (I.mk V rfl)
    --> r : I (fun x => ∑ i, W i x * f x ^ 2 + MM.potential x * f x ^ 2) (∑ i, a i + ∫ (x : X), MM.potential x * f x ^ 2)
    have q := integral_mono_ae l.i r.i (by
      --> ⊢ (fun x => (8 * mu - mm ^ 2 / 2 + nr) * f x ^ 2 + ∑ i, (ve e (x i) * f x ^ 2 - vn (x i) * f x ^ 2)) ≤ᵐ[volume] fun x => ∑ i, W i x * f x ^ 2 + MM.potential x * f x ^ 2
      filter_upwards [n2] with x hx
      --> x : X;  hx : ∀ (i j : Fin 8), j < i → 0 < ‖x i - x j‖
      --> ⊢ (8 * mu - mm ^ 2 / 2 + nr) * f x ^ 2 + ∑ i, (ve e (x i) * f x ^ 2 - vn (x i) * f x ^ 2) ≤ ∑ i, W i x * f x ^ 2 + MM.potential x * f x ^ 2
      simp only [←sub_mul,←sum_mul,←add_mul]
      --> ⊢ (8 * mu - mm ^ 2 / 2 + nr + ∑ i, (ve e (x i) - vn (x i))) * f x ^ 2 ≤ (∑ i, W i x + MM.potential x) * f x ^ 2
      refine mul_le_mul_of_nonneg_right ?_ (sq_nonneg _)
      --> ⊢ 8 * mu - mm ^ 2 / 2 + nr + ∑ i, (ve e (x i) - vn (x i)) ≤ ∑ i, W i x + MM.potential x
      have u:∑i,∑j∈Iio i,ge' e (x i)*ge' e (x j) ≤ ∑i,∑j∈Iio i,1/‖x i-x j‖ := sum_le_sum fun i _=>sum_le_sum fun j k=>gpair (spos p _ _) (spos p _ _) (hx i j (mem_Iio.1 k)) (le_trans (by simpa only [dist_eq_norm] using dist_triangle_right (x i) (x j) (Z (-1.899))) (add_le_add (sge _ _ _) (sge _ _ _)))
      have v (g:Fin 8→ℝ):∑i,(mm*g i-g i^2/2)-mm^2/2 ≤ ∑i,∑j∈Iio i,g i*g j := by
        have := sq_nonneg (∑i,g i-mm)
        --> this : 0 ≤ (∑ i, g i - mm) ^ 2
        simp only [←filter_gt_eq_Iio,sum_filter,Fin.sum_univ_eight,Fin.reduceLT,if_true,if_false] at this ⊢
        --> this : 0 ≤ (g 0 + g 1 + g 2 + g 3 + g 4 + g 5 + g 6 + g 7 - mm) ^ 2  ⊢ (long)
        linarith
      have v := v fun i=>ge' e (x i)
      --> v : ∑ i, (mm * ge' e (x i) - ge' e (x i) ^ 2 / 2) - mm ^ 2 / 2 ≤ ∑ i, ∑ j < i, ge' e (x i) * ge' e (x j)
      have w := sum_le_sum fun i (_:i∈univ)=>w3 i x
      --> w : ∑ i, (mu + ve e (x i) - (mm * ge' e (x i) - ge' e (x i) ^ 2 / 2)) ≤ ∑ i, W i x
      simp only [pot,sum_sub_distrib,sum_add_distrib,Fin.sum_const,nsmul_eq_mul,Nat.cast_ofNat] at v w ⊢
      --> v : ∑ x_1, mm * ge' e (x x_1) - ∑ x_1, ge' e (x x_1) ^ 2 / 2 - mm ^ 2 / 2 ≤ …
      --> w : 8 * mu + ∑ x_1, ve e (x x_1) - (∑ x_1, mm * ge' e (x x_1) - ∑ x_1, ge' e (x x_1) ^ 2 / 2) ≤ ∑ i, W i x
      --> ⊢ 8 * mu - mm ^ 2 / 2 + nr + (∑ x_1, ve e (x x_1) - ∑ x_1, vn (x x_1)) ≤ ∑ i, W i x + (∑ x_1, ∑ j < x_1, 1 / ‖x x_1 - x j‖ - ∑ x_1, vn (x x_1) + nr)
      linarith)
    --> q : ∫ (x : X), (8 * mu - mm ^ 2 / 2 + nr) * f x ^ 2 + ∑ i, (ve e (x i) * f x ^ 2 - vn (x i) * f x ^ 2) ≤ ∫ (x : X), ∑ i, W i x * f x ^ 2 + MM.potential x * f x ^ 2
    rw [l.e,r.e] at q
    --> q : (8 * mu - mm ^ 2 / 2 + nr) * 1 + ∑ i, ((∫ (x : X), ve e (x i) * f x ^ 2) - ∫ (x : X), vn (x i) * f x ^ 2) ≤ ∑ i, a i + ∫ (x : X), MM.potential x * f x ^ 2
    rw [Set.mem_setOf_eq,en (fun i k=>I.mk (ik h _) rfl) (I.mk V rfl)]
    --> ⊢ … ≤ ∑ i, ∑ k, (∫ (x : X), (fderiv ℝ f x) (ee i k) ^ 2) / 2 + ∫ (x : Fin 8 → Space), MM.potential x * f x ^ 2
    linarith [sum_le_sum fun i (_:i∈univ)=>w2 i]
  have q := closure_minimal key (isClosed_le (continuous_const.add (continuous_finset_sum _ fun i _=>(c i).sub continuous_const)) continuous_const) (show (0:ℝ)∈_ by simp)
  --> q : 0 ∈ {e | 8 * mu - mm ^ 2 / 2 + nr + ∑ i, ((∫ (x : X), ve e (x i) * f x ^ 2) - ∫ (x : X), vn (x i) * f x ^ 2) ≤ MM.energy f}
  have z x:ve 0 x=vn x := by simp [ve,vn,ss]
  simpa only [Set.mem_setOf_eq,z,sub_self,sum_const_zero,add_zero] using q
theorem main : Facts → Claim (-44.2017) ∧ ¬Claim (-22.59758) := by
  intro h
  --> h : Facts
  have b:∀ e∈MM.energy '' {f | MM.IsState f},(-44.2017:ℝ) ≤ e := by
    rintro _ ⟨f,hf,rfl⟩
    --> f : (Fin 8 → Space) → ℝ;  hf : f ∈ {f | MM.IsState f}  ⊢ -44.2017 ≤ MM.energy f
    exact le_trans (by norm_num [mu,mm,nr]) (lower f hf)
  obtain ⟨f,hf,e⟩ := cutoff psi psis (anti h) iN iT iV h.2.1 h.2.2.1
  --> f : (Fin 8 → Space) → ℝ;  hf : MM.IsState f;  e : MM.energy f < -22.59758
  exact ⟨le_csInf ⟨_,f,hf,rfl⟩ b,not_le.2 ((csInf_le ⟨_,b⟩ ⟨f,hf,rfl⟩).trans_lt (e.trans_le (by norm_num)))⟩
```
